# Two shapes of B₂H₅O⁺: bounds proved in Lean

## Problem

I want rigorous lower and upper bounds on the ground-state energy of B₂H₅O⁺ at a geometry A minus that at a geometry B, in hartree. A is the ion B₂H₅O⁺ (SMILES BB[OH2+]) with every distance scaled by about 1.6. B is the ion B₂H₅O⁺ (SMILES BB[OH2+]). The Hamiltonian is the nonrelativistic Coulomb one, with fixed point nuclei, and each energy includes their repulsion. The Lean file below gives their positions in bohr. Each energy is the infimum over states of every spin.

## Result

The exact value is between -48.419 and 60.129.

## The claim in Lean 4

```lean
import Mathlib

open MeasureTheory

abbrev Space := EuclideanSpace ℝ (Fin 3)

/-- `N` quantum particles: their masses, their potential energy, and a condition on their wave function. -/
structure Particles (N : ℕ) where
  mass : Fin N → ℝ
  potential : (Fin N → Space) → ℝ
  Allowed : ((Fin N → Space) → ℝ) → Prop

def Particles.IsState {N : ℕ} (S : Particles N) (ψ : (Fin N → Space) → ℝ) : Prop :=
  ContDiff ℝ (⊤ : ℕ∞) ψ ∧ HasCompactSupport ψ ∧ S.Allowed ψ ∧ ∫ x, ψ x ^ 2 = 1

noncomputable def kinetic {N : ℕ} (mass : Fin N → ℝ) (ψ : (Fin N → Space) → ℝ)
    (x : Fin N → Space) : ℝ :=
  ∑ i, ∑ k, fderiv ℝ ψ x (Pi.single i (EuclideanSpace.single k 1)) ^ 2 / (2 * mass i)

noncomputable def Particles.energy {N : ℕ} (S : Particles N) (ψ : (Fin N → Space) → ℝ) : ℝ :=
  ∫ x, (kinetic S.mass ψ x + S.potential x * ψ x ^ 2)

noncomputable def Particles.groundEnergy {N : ℕ} (S : Particles N) : ℝ :=
  sInf (S.energy '' {ψ | S.IsState ψ})

/-- The Pauli principle for electrons, of which the first `up` have spin up and the rest spin down. -/
def Pauli {N : ℕ} (up : ℕ) (ψ : (Fin N → Space) → ℝ) : Prop :=
  ∀ i j : Fin N, i ≠ j → (i.val < up ↔ j.val < up) → ∀ x, ψ (x ∘ Equiv.swap i j) = -ψ x

/-- The Coulomb energy of electrons at `x`, among nuclei given as (charge, position). -/
noncomputable def coulomb {N : ℕ} (nuclei : List (ℝ × Space)) (x : Fin N → Space) : ℝ :=
  ∑ i, ((∑ j ∈ Finset.Iio i, 1 / ‖x i - x j‖) - (nuclei.map fun n => n.1 / ‖x i - n.2‖).sum)

/-- The Coulomb repulsion of the nuclei, with each pair counted once. -/
noncomputable def nuclearRepulsion : List (ℝ × Space) → ℝ
  | [] => 0
  | n :: rest => (rest.map fun m => n.1 * m.1 / ‖n.2 - m.2‖).sum + nuclearRepulsion rest

/-- `N` electrons, `up` of them with spin up, among fixed nuclei. -/
noncomputable def molecule (N up : ℕ) (nuclei : List (ℝ × Space)) : Particles N where
  mass _ := 1
  potential x := coulomb nuclei x + nuclearRepulsion nuclei
  Allowed := Pauli up

/-- The same particles, with a further condition on their wave function. -/
def Particles.restrict {N : ℕ} (S : Particles N) (P : ((Fin N → Space) → ℝ) → Prop) : Particles N :=
  { S with Allowed := fun ψ => S.Allowed ψ ∧ P ψ }

/-- The same particles, with `V` added to their potential energy. -/
def Particles.perturb {N : ℕ} (S : Particles N) (V : (Fin N → Space) → ℝ) : Particles N :=
  { S with potential := fun x => S.potential x + V x }

/-- The energy levels, by the min-max principle. They are counted from 0, with multiplicity. -/
noncomputable def Particles.level {N : ℕ} (S : Particles N) (k : ℕ) : ℝ :=
  sInf {E | ∃ ψ : Fin (k + 1) → (Fin N → Space) → ℝ, ∀ c : Fin (k + 1) → ℝ, ∑ a, c a ^ 2 = 1 →
    S.IsState (∑ a, c a • ψ a) ∧ S.energy (∑ a, c a • ψ a) ≤ E}

noncomputable def mean {N : ℕ} (f ψ : (Fin N → Space) → ℝ) : ℝ :=
  ∫ x, f x * ψ x ^ 2

/-- The value of `A` in the ground state, or its least value if there are several: the lower limit of
`A ψ` as the energy of `ψ` tends to the lowest. -/
noncomputable def Particles.groundValue {N : ℕ} (S : Particles N) (A : ((Fin N → Space) → ℝ) → ℝ) : ℝ :=
  sSup {a | ∃ ε > 0, ∀ ψ, S.IsState ψ → S.energy ψ ≤ S.groundEnergy + ε → a ≤ A ψ}

noncomputable def geometryA : List (ℝ × Space) :=
  [(5, !₂[4.733, -0.493, 0]), (5, !₂[0.218, 1.437, 0]), (8, !₂[-3.496, -0.601, 0]),
   (1, !₂[6.561, -1.077, -2.963]), (1, !₂[6.561, -1.077, 2.963]), (1, !₂[-0.14, 4.973, 0]),
   (1, !₂[-3.688, -3.529, 0]), (1, !₂[-6.078, 0.804, 0])]

noncomputable def geometryB : List (ℝ × Space) :=
  [(5, !₂[-2.958, 0.308, 0]), (5, !₂[-0.136, -0.898, 0]), (8, !₂[2.185, 0.376, 0]),
   (1, !₂[-4.101, 0.673, -1.852]), (1, !₂[-4.101, 0.673, 1.852]), (1, !₂[0.088, -3.108, 0]),
   (1, !₂[2.305, 2.206, 0]), (1, !₂[3.799, -0.502, 0])]

noncomputable def quantity : ℝ :=
  (molecule 22 11 geometryA).groundEnergy
    - (molecule 22 11 geometryB).groundEnergy

def Claim (bound : ℝ) : Prop :=
  bound ≤ quantity
```

## Numerical facts

These assertions were checked in ball arithmetic. The proof assumes them, as the proposition `Facts` about exact real numbers, with their definitions in the namespace `Numerics`. A body of `...` stands for an array in the certificate.

```python
# Left out here: 62 repetitive lines, which define qm_gauss_derivative, qm_gauss_coefficient, qm_boys_down, qm_hermite_coulomb, qm_expansion, qm_product, qm_overlap, qm_slopes, qm_triple.

def par(g: Nat, i: Nat, a: Nat) -> Real: ...
def chg(g: Nat, a: Nat, i: Nat) -> Real: ...
def vv(g: Nat, a: Nat, i: Nat) -> Real: ...
def ww(g: Nat, l: Nat) -> Real: ...
def bas(g: Nat, p: Nat, k: Nat) -> Real: ...
def coef(g: Nat, i: Nat, p: Nat) -> Real: ...
def ee(g: Nat) -> Real: ...
def lev(g: Nat, i: Nat, j: Nat, k: Nat) -> Nat: ...
def xn(g: Nat, a: Nat, k: Nat) -> Nat: ...
def ZZ(a: Nat) -> Real:
    return (real(5) if a==0 else real(5) if a==1 else real(8) if a==2 else real(1))
def XX(g: Nat, a: Nat, k: Nat) -> Real:
    return (((real(4.733) if k==0 else real(-0.493) if k==1 else real(0)) if a==0 else (real(0.218) if k==0 else real(1.437) if k==1 else real(0)) if a==1 else (real(-3.496) if k==0 else real(-0.601) if k==1 else real(0)) if a==2 else (real(6.561) if k==0 else real(-1.077) if k==1 else real(-2.963)) if a==3 else (real(6.561) if k==0 else real(-1.077) if k==1 else real(2.963)) if a==4 else (real(-0.14) if k==0 else real(4.973) if k==1 else real(0)) if a==5 else (real(-3.688) if k==0 else real(-3.529) if k==1 else real(0)) if a==6 else (real(-6.078) if k==0 else real(0.804) if k==1 else real(0))) if g==0 else ((real(-2.958) if k==0 else real(0.308) if k==1 else real(0)) if a==0 else (real(-0.136) if k==0 else real(-0.898) if k==1 else real(0)) if a==1 else (real(2.185) if k==0 else real(0.376) if k==1 else real(0)) if a==2 else (real(-4.101) if k==0 else real(0.673) if k==1 else real(-1.852)) if a==3 else (real(-4.101) if k==0 else real(0.673) if k==1 else real(1.852)) if a==4 else (real(0.088) if k==0 else real(-3.108) if k==1 else real(0)) if a==5 else (real(2.305) if k==0 else real(2.206) if k==1 else real(0)) if a==6 else (real(3.799) if k==0 else real(-0.502) if k==1 else real(0))))
def LB(g: Nat) -> Real:
    return (real(-175.244) if g==0 else real(-186.266))
def UB(g: Nat) -> Real:
    return (real(-126.137) if g==0 else real(-126.825))
def sc(m: Real, r: Real) -> Real:
    return 2*m/sqrt(pi)*boys(0,m**2*r**2)
def ze(g: Nat, a: Nat) -> Real:
    return ZZ(a)*par(g,3,a)/par(g,0,a)
def th(c: Real, b: Real, d: Real, r: Real) -> Real:
    return c*exp(-2*(b*r**2+d*(r**2)**2))
def pl(z: Real, b: Real, d: Real, l: Real, h: Real) -> Real:
    return z**2/8+3*b+10*d*h**2-2*l**2*(b+2*d*l**2)**2
def TH(g: Nat, a: Nat, r: Real) -> Real:
    return th(par(g,0,a),par(g,1,a),par(g,2,a),r)
def FF(g: Nat, a: Nat, l: Real, h: Real) -> Real:
    n=ZZ(a)-TH(g,a,h)*ze(g,a)
    p=pl(ze(g,a),par(g,1,a),par(g,2,a),l,h)
    return (max(n/l,n/h) if 0<l else n/h)+max(TH(g,a,l)*p,TH(g,a,h)*p)
def TT(g: Nat, a: Nat, l: Real, h: Real) -> Real:
    return TH(g,a,l) if 0<l or ZZ(a)-TH(g,a,h)*ze(g,a)<=0 else 2
@table(16)
def rad(d: Nat) -> Nat:
    return (7*2**d+3)//4
@table(2,8,16,14000)
def F1(g: Nat, a: Nat, d: Nat, r: Nat) -> Real:
    return FF(g,a,real(r-rad(d))/1000,real(r+1+rad(d))/1000)
def F2(g: Nat, a: Nat, d: Nat, r: Nat) -> Real:
    return F1(g,a,d,r) if r<14000 else FF(g,a,real(r-rad(d))/1000,real(r+1+rad(d))/1000)
@table(2,8,16,14000)
def T1(g: Nat, a: Nat, d: Nat, r: Nat) -> Real:
    return TT(g,a,real(r-rad(d))/1000,real(r+1+rad(d))/1000)
def T2(g: Nat, a: Nat, d: Nat, r: Nat) -> Real:
    return T1(g,a,d,r) if r<14000 else TT(g,a,real(r-rad(d))/1000,real(r+1+rad(d))/1000)
def PP(g: Nat, a: Nat, l: Nat, r: Real) -> Real:
    return sum(chg(g,a,i)*sc(1/sqrt(ww(g,l)+vv(g,a,i)),r) if 0<chg(g,a,i) else 0 for i in range(8))
@table(2,8,32,1500)
def P1(g: Nat, a: Nat, l: Nat, r: Nat) -> Real:
    return PP(g,a,l,real(r)/1000)
@table(2,8,32,1500)
def P3(g: Nat, a: Nat, l: Nat, r: Nat) -> Real:
    return PP(g,a,l,real(12*r+12)/1000)
@table(2,32)
def se(g: Nat, l: Nat) -> Real:
    return 1/sqrt(2*pi*ww(g,l))
def up1(n: Nat, r: Nat) -> Nat:
    return r if n<(r+1)*(r+1) else r+1
def isq(n: Nat) -> Nat:
    return 0 if n==0 else up1(n,2*isq(n//4))
def ds(a: Nat, b: Nat) -> Nat:
    return (a-b+(b-a))*(a-b+(b-a))
def rr(g: Nat, a: Nat, x: Nat, y: Nat, z: Nat) -> Nat:
    return isq(ds(x,xn(g,a,0))+ds(y,xn(g,a,1))+ds(z,xn(g,a,2)))
def ix(x: Nat) -> Nat:
    return min(255,(x-24768)*2//125)
def P2(g: Nat, a: Nat, l: Nat, r: Nat) -> Real:
    return P1(g,a,l,r) if r<1500 else P3(g,a,l,r//12) if r<18000 else 0
def cell(g: Nat, d: Nat, x: Nat, y: Nat, z: Nat, l: Nat) -> Nat:
    return 1 if l<32 and sum(T2(g,a,d,rr(g,a,x,y,z)) for a in range(8))<=1 and ee(g)+se(g,l)+sum(F2(g,a,d,rr(g,a,x,y,z)) for a in range(8))<=sum(P2(g,a,l,rr(g,a,x,y,z)+1+rad(d)) for a in range(8)) else 0
def tree(g: Nat, d: Nat, x: Nat, y: Nat, z: Nat) -> Nat:
    return 0 if cell(g,d,x,y,z,lev(g,ix(x),ix(y),ix(z)))==1 else 1 if d==0 else tree(g,d-1,x-2**(d-1),y-2**(d-1),z-2**(d-1))+tree(g,d-1,x-2**(d-1),y-2**(d-1),z+2**(d-1))+tree(g,d-1,x-2**(d-1),y+2**(d-1),z-2**(d-1))+tree(g,d-1,x-2**(d-1),y+2**(d-1),z+2**(d-1))+tree(g,d-1,x+2**(d-1),y-2**(d-1),z-2**(d-1))+tree(g,d-1,x+2**(d-1),y-2**(d-1),z+2**(d-1))+tree(g,d-1,x+2**(d-1),y+2**(d-1),z-2**(d-1))+tree(g,d-1,x+2**(d-1),y+2**(d-1),z+2**(d-1))
def nb(z: Real, c: Real, b: Real) -> Real:
    return c*exp(2*b*(1.5/z)**2)*(pi/(z+2*b*(1.5/z))**3)
def EN(g: Nat) -> Real:
    return sum(ZZ(a)*ZZ(b)/sqrt(sum((XX(g,a,k)-XX(g,b,k))**2 for k in range(3))) for a in range(8) for b in range(a))
def SE(g: Nat) -> Real:
    return sum(chg(g,a,i)*sc(1/sqrt(vv(g,a,i)+vv(g,b,j)),sqrt(sum((XX(g,a,k)-XX(g,b,k))**2 for k in range(3))))*chg(g,b,j) for a in range(8) for i in range(8) for b in range(8) for j in range(8))
def TR(g: Nat) -> Real:
    return sum(3*ze(g,a)**5/(8*pi)*nb(ze(g,a),par(g,0,a),par(g,1,a)) for a in range(8))
@table(2,104,104)
def SS(g: Nat, p: Nat, q: Nat) -> Real:
    return qm_overlap(bas(g,p,0),bas(g,p,1),0,bas(g,q,0),bas(g,q,1),0)*qm_overlap(bas(g,p,0),bas(g,p,2),0,bas(g,q,0),bas(g,q,2),0)*qm_overlap(bas(g,p,0),bas(g,p,3),0,bas(g,q,0),bas(g,q,3),0)
@table(2,104,104)
def KK(g: Nat, p: Nat, q: Nat) -> Real:
    return qm_product(bas(g,p,0),bas(g,p,1),0,bas(g,q,0),bas(g,q,1),0,0)*qm_product(bas(g,p,0),bas(g,p,2),0,bas(g,q,0),bas(g,q,2),0,0)*qm_product(bas(g,p,0),bas(g,p,3),0,bas(g,q,0),bas(g,q,3),0,0)
@table(2,104,104)
def AA(g: Nat, p: Nat, q: Nat) -> Real:
    return bas(g,p,0)+bas(g,q,0)
@table(2,104,104,3)
def CC(g: Nat, p: Nat, q: Nat, k: Nat) -> Real:
    return (bas(g,p,0)*bas(g,p,k+1)+bas(g,q,0)*bas(g,q,k+1))/AA(g,p,q)
def bo(p: Real, x: Real, y: Real, z: Real) -> Real:
    return boys(0,p*(x**2+y**2+z**2))
def KI(g: Nat, p: Nat, q: Nat) -> Real:
    return qm_slopes(bas(g,p,0),bas(g,p,1),0,bas(g,q,0),bas(g,q,1),0)*qm_overlap(bas(g,p,0),bas(g,p,2),0,bas(g,q,0),bas(g,q,2),0)*qm_overlap(bas(g,p,0),bas(g,p,3),0,bas(g,q,0),bas(g,q,3),0)+qm_overlap(bas(g,p,0),bas(g,p,1),0,bas(g,q,0),bas(g,q,1),0)*qm_slopes(bas(g,p,0),bas(g,p,2),0,bas(g,q,0),bas(g,q,2),0)*qm_overlap(bas(g,p,0),bas(g,p,3),0,bas(g,q,0),bas(g,q,3),0)+qm_overlap(bas(g,p,0),bas(g,p,1),0,bas(g,q,0),bas(g,q,1),0)*qm_overlap(bas(g,p,0),bas(g,p,2),0,bas(g,q,0),bas(g,q,2),0)*qm_slopes(bas(g,p,0),bas(g,p,3),0,bas(g,q,0),bas(g,q,3),0)
def NU(g: Nat, p: Nat, q: Nat, a: Nat) -> Real:
    return 2*pi/AA(g,p,q)*KK(g,p,q)*bo(AA(g,p,q),CC(g,p,q,0)-XX(g,a,0),CC(g,p,q,1)-XX(g,a,1),CC(g,p,q,2)-XX(g,a,2))
def ER(g: Nat, p: Nat, q: Nat, r: Nat, s: Nat) -> Real:
    a=AA(g,p,q)
    b=AA(g,r,s)
    return 2*pi**2*sqrt(pi/(a+b))/(a*b)*KK(g,p,q)*KK(g,r,s)*bo(a*b/(a+b),CC(g,p,q,0)-CC(g,r,s,0),CC(g,p,q,1)-CC(g,r,s,1),CC(g,p,q,2)-CC(g,r,s,2))
@table(2,104,104,104,104)
def E1(g: Nat, p: Nat, q: Nat, r: Nat, s: Nat) -> Real:
    return ER(g,p,q,r,s) if p<=q and r<=s and p<=r else 0
def E2(g: Nat, p: Nat, q: Nat, r: Nat, s: Nat) -> Real:
    return E1(g,p,q,r,s) if p<=r else E1(g,r,s,p,q)
def E3(g: Nat, p: Nat, q: Nat, r: Nat, s: Nat) -> Real:
    return E2(g,min(p,q),max(p,q),min(r,s),max(r,s))
@table(2,11,11)
def GW(g: Nat, i: Nat, j: Nat) -> Real:
    return sum(coef(g,j,p)*sum(SS(g,p,q)*coef(g,i,q) for q in range(104)) for p in range(104))-sum(GW(g,k,j)*GW(g,k,i)/GW(g,k,k) for k in range(i))
@table(2,11,104)
def GU(g: Nat, i: Nat, p: Nat) -> Real:
    return (coef(g,i,p)-sum(GW(g,k,i)/sqrt(GW(g,k,k))*GU(g,k,p) for k in range(i)))/sqrt(GW(g,i,i))
@table(2,104,104)
def DM(g: Nat, p: Nat, q: Nat) -> Real:
    return sum(GU(g,i,p)*GU(g,i,q) for i in range(11))
def HF(g: Nat) -> Real:
    return EN(g)+sum((DM(g,p,q)+DM(g,p,q))*(KI(g,p,q)/2-sum(ZZ(a)*NU(g,p,q,a) for a in range(8))) for p in range(104) for q in range(104))+sum(((DM(g,p,q)+DM(g,p,q))*(DM(g,r,s)+DM(g,r,s))-DM(g,p,s)*DM(g,q,r)-DM(g,p,s)*DM(g,q,r))*E3(g,p,q,r,s) for p in range(104) for q in range(104) for r in range(104) for s in range(104))/2
assert all(0<par(g,0,a) and 0.01<par(g,1,a) and 0<par(g,2,a) and 0<ze(g,a) and ze(g,a)**2/8+5*par(g,1,a)<1250*par(g,1,a)**2 and TH(g,a,25)<0.1 and abs(XX(g,a,0))<7 and abs(XX(g,a,1))<7 and abs(XX(g,a,2))<7 for g in range(2) for a in range(8))
assert all(0<=chg(g,a,i) and 0<vv(g,a,i) for g in range(2) for a in range(8) for i in range(8))
assert all(0<ww(g,l) for g in range(2) for l in range(32))
assert all(abs(1000*XX(g,a,k)+32768-xn(g,a,k))<=0.001 for g in range(2) for a in range(8) for k in range(3))
assert all(ee(g)+se(g,31)+1<0 for g in range(2))
assert all(show(real(sum(tree(g,11,2048+4096*(n%16),2048+4096*(n//16),2048+4096*k) for n in range(256) for k in range(16))))<=0 for g in range(2))
assert all(LB(g)<=22*ee(g)-SE(g)/2+EN(g)-2*TR(g) for g in range(2))
assert all(0<bas(g,p,0) for g in range(2) for p in range(104))
assert all(0<GW(g,i,i) for g in range(2) for i in range(11))
assert all(HF(g)<UB(g) for g in range(2))
```

The certificate's arrays, by value or by size: par: 2 × 4 × 8; chg: 2 × 8 × 8; vv: 2 × 8 × 8; ww: 2 × 32; lev: 2 × 256 × 256 × 256; bas: 2 × 104 × 4; coef: 2 × 11 × 104; ee = [-1.6492731139593948, -1.9012225001048142]; xn: 2 × 8 × 3.

The calls to `show` printed:

```text
0
0
```

## Proof

Comments that start with `-->` or `/->` are Lean's own output: what is new in the first goal and its hypotheses before the next tactic, apart from very long entries. In them, … is a subterm that hasn't changed since that goal or hypothesis was last shown.

```lean
-- Left out here: 1281 repetitive declarations (Config, unit, unitOf, …, Facts).
section
section
open QM Numerics Finset
noncomputable def bf (g p:ℕ) := gto (bas g p 0) !₂[bas g p 1,bas g p 2,bas g p 3] 0
lemma e3 (g p q r s) : E3 g p q r s=ER g p q r s := by
  have k (p q) : KK g p q=KK g q p := by
    have h (a b c d) : qm_product a b 0 c d 0 0=qm_product c d 0 a b 0 0 := by
      unfold qm_product; unfold qm_expansion
      first | (simp; ring_nf; done) | (simp; ring_nf; simp)
    unfold KK; /-> ⊢ qm_product (bas g p 0) (bas g p 1) 0 (bas g q 0) (bas g q 1) 0 0 * qm_product (bas g p 0) (bas g p 2) 0 (bas g q 0) (bas g q 2) 0 0 * qm_product (bas g p 0) (bas g p 3) 0 (bas g q 0) (bas g q 3) 0 0 = qm_product (bas g q 0) (bas g q 1) 0 (bas g p 0) (bas g p 1) 0 0 * qm_product (bas g q 0) (bas g q 2) 0 (bas g p 0) (bas g p 2) 0 0 * qm_product (bas g q 0) (bas g q 3) 0 (bas g p 0) (bas g p 3) 0 0 -/ simp only [h (bas g p 0) _ (bas g q 0)]
  have a (p q r s) : ER g p q r s=ER g q p r s := by
    simp only [ER,CC,AA,k p q,add_comm]
  have b (p q r s) : ER g p q r s=ER g r s p q := by
    simp only [ER,bo,sub_sq_comm (CC g p q _),add_comm (AA g p q),mul_comm (AA g p q)]; ring
  have c : E3 g p q r s=ER g (min p q) (max p q) (min r s) (max r s) := by
    unfold E3 E2 E1; /-> ⊢ (if min p q ≤ min r s then if min p q ≤ max p q ∧ min r s ≤ max r s ∧ min p q ≤ min r s then … else 0 else if min r s ≤ max r s ∧ min p q ≤ max p q ∧ min r s ≤ min p q then ER g (min r s) (max r s) (min p q) (max p q) else 0) = ER g (min p q) (max p q) (min r s) (max r s) -/ split_ifs <;> first | omega | rfl | exact b ..
  have d (p q r s) : ER g (min p q) (max p q) r s=ER g p q r s := by
    rcases le_total p q with h|h <;> simp [h,a q p]
  rw [c,d,b,d,b]
lemma hc0 (p x y z:ℝ) : qm_hermite_coulomb p 0 0 0 x y z = bo p x y z := by
  have a (x) : qm_gauss_coefficient 0 0 x=1 := by rw [qm_gauss_coefficient]; simp
  have b (x e t) : qm_boys_down 0 0 x e t=t := by rw [qm_boys_down]; simp
  simp [qm_hermite_coulomb,bo,a,b]
lemma upperB (H:Im.Facts) (g:ℕ) (hg:g<2) : (molecule 22 11 (nucleiOf 8 ZZ (XX g))).groundEnergy < UB g := by
  obtain ⟨-,-,-,-,-,-,-,h1,h2,h3,-⟩ := H
  --> h1 : ∀ g < 2, ∀ p < 104, 0 < bas g p 0;  h2 : ∀ g < 2, ∀ i < 11, 0 < GW g i i
  --> h3 : ∀ g < 2, HF g < UB g
  have hb : ∀p<104, Trial (bf g p) := fun p hp => by
    --> p : ℕ;  hp : p < 104  ⊢ Trial (bf g p)
    have := h1 g hg p hp
    --> this : 0 < bas g p 0
    unfold bf; /-> ⊢ Trial (gto (bas g p 0) !₂[bas g p 1, bas g p 2, bas g p 3] 0) -/ fun_prop (disch := assumption)
  have pp := fun p hp q hq => add_pos (h1 g hg p hp) (h1 g hg q hq)
  --> pp : ∀ p < 104, ∀ q < 104, 0 < bas g p 0 + bas g q 0
  have o := orbitals_of_gramSchmidt (n:=11) hb (SS g) (coef g) (GW g) (U:=GU g)
    (fun p hp q hq => by unfold bf; rw [gto_overlap (pp p hp q hq),Fin.prod_univ_three]; /-> p : ℕ;  hp : p < 104;  q : ℕ;  hq : q < 104  ⊢ (long) -/ rfl)
    (fun j _ i _ => by rw [GW]; try simp only [Finset.sum_range])
    (fun i p => by rw [GU]; try simp only [Finset.sum_range]) (h2 g hg)
  --> o : Orbitals 11 (combine 104 (bf g) (GU g))
  obtain ⟨t,p,n⟩ := occupy_spec (N:=22) o o rfl
  --> t : Trial (occupy 22 11 (combine 104 (bf g) (GU g)) (combine 104 (bf g) (GU g)))
  --> p : Pauli 11 (occupy 22 11 (combine 104 (bf g) (GU g)) (combine 104 (bf g) (GU g)))
  --> n : ∫ (x : Config 22), occupy 22 11 (combine 104 (bf g) (GU g)) (combine 104 (bf g) (GU g)) x ^ 2 = 1
  apply (regular_molecule _ _ _).groundEnergy_lt ((smoothable_pauli 11).admits t p)
  --> ⊢ ….energy (occupy 22 11 (combine 104 (bf g) (GU g)) (combine 104 (bf g) (GU g))) < UB g * ∫ (x : Config 22), occupy 22 11 (combine 104 (bf g) (GU g)) (combine 104 (bf g) (GU g)) x ^ 2
  rw [n,mul_one,←form_self,(elements_molecule _ _ _).density hb (P:=DM g) (Q:=DM g) o o rfl (fun _ _=>rfl) (fun _ _=>rfl)]
  refine lt_of_eq_of_lt ?_ (h3 g hg)
  unfold HF
  refine congrArg₂ _ (congrArg₂ _ nuclearRepulsion_nucleiOf ?_) (congrArg (·/(2:ℝ)) ?_)
  --> ⊢ ∑ p ∈ range 104, ∑ q ∈ range 104, (DM g p q + DM g p q) * form₁ (fun y => -(List.map (fun n => n.1 / ‖y - n.2‖) (nucleiOf 8 ZZ (XX g))).sum) (bf g p) (bf g q) = ∑ p ∈ range 104, ∑ q ∈ range 104, (DM g p q + DM g p q) * (KI g p q / 2 - ∑ a ∈ range 8, ZZ a * NU g p q a)
  · refine sum_congr rfl fun p hp => sum_congr rfl fun q hq => congrArg _ ?_
    --> p : ℕ;  hp : p ∈ range 104;  q : ℕ;  hq : q ∈ range 104
    --> ⊢ … = KI g p q / 2 - ∑ a ∈ range 8, ZZ a * NU g p q a
    rw [mem_range] at hp hq
    --> hp : p < 104;  hq : q < 104
    have a := hb p hp
    --> a : Trial (bf g p)
    have b := hb q hq
    --> b : Trial (bf g q)
    have k : KI g p q = ∑k, ∫x,pd (unit k) (bf g p) x*pd (unit k) (bf g q) x := by
      simp only [bf,gto_slopes (pp p hp q hq),Fin.sum_univ_three,Fin.prod_univ_three]; rfl
    have u (c) : NU g p q c = ∫x,1/‖x-!₂[XX g c 0,XX g c 1,XX g c 2]‖*(bf g p x*bf g q x) := by
      unfold bf; rw [gto_coulomb (pp p hp q hq)]
      --> ⊢ NU g p q c = 2 * Real.pi / (bas g p 0 + bas g q 0) * hermiteSum (bas g p 0) !₂[bas g p 1, bas g p 2, bas g p 3] 0 (bas g q 0) !₂[bas g q 1, bas g q 2, bas g q 3] 0 fun t => hermiteCoulomb 0 (bas g p 0 + bas g q 0) t (productCentre (bas g p 0) !₂[bas g p 1, bas g p 2, bas g p 3] (bas g q 0) !₂[bas g q 1, bas g q 2, bas g q 3] - !₂[XX g c 0, XX g c 1, XX g c 2])
      simp [hermiteSum,hermiteCoulomb_eq,hc0,NU,AA,KK,CC,productCentre,mul_assoc]
    simp only [k,u,←integral_const_mul]
    --> ⊢ … = (∑ k, ∫ (x : Space), pd (unit k) (bf g p) x * pd (unit k) (bf g q) x) / 2 - ∑ x ∈ range 8, ∫ (a : WithLp 2 (Fin 3 → ℝ)), ZZ x * (1 / ‖a - !₂[XX g x 0, XX g x 1, XX g x 2]‖ * (bf g p a * bf g q a))
    rw [←integral_finsetSum _ (by intros; fun_prop),←integral_finsetSum _ (by intros; fun_prop),←integral_div,←integral_sub (by fun_prop) (by fun_prop)]
    --> ⊢ … = ∫ (a : Space), (∑ i, pd (unit i) (bf g p) a * pd (unit i) (bf g q) a) / 2 - ∑ i ∈ range 8, ZZ i * (1 / ‖a - !₂[XX g i 0, XX g i 1, XX g i 2]‖ * (bf g p a * bf g q a))
    unfold form₁
    --> ⊢ ∫ (x : Space), ∑ k, pd (unit k) (bf g p) x * pd (unit k) (bf g q) x / 2 + … x * (bf g p x * bf g q x) = …
    congr 1; ext x
    --> x : Space
    --> ⊢ … = (∑ i, pd (unit i) (bf g p) x * pd (unit i) (bf g q) x) / 2 - ∑ i ∈ range 8, ZZ i * (1 / ‖x - !₂[XX g i 0, XX g i 1, XX g i 2]‖ * (bf g p x * bf g q x))
    simp only [sum_nucleiOf,neg_mul,sum_mul,sum_div,←sub_eq_add_neg]
    --> ⊢ … - ∑ i ∈ range 8, ZZ i / … * (bf g p x * bf g q x) = ∑ i, pd (unit i) (bf g p) x * pd (unit i) (bf g q) x / 2 - ∑ i ∈ range 8, ZZ i * (1 / ‖x - !₂[XX g i 0, XX g i 1, XX g i 2]‖ * (bf g p x * bf g q x))
    congr 1; /-> ⊢ ∑ i ∈ range 8, ZZ i / ‖x - !₂[XX g i 0, XX g i 1, XX g i 2]‖ * (bf g p x * bf g q x) = ∑ i ∈ range 8, ZZ i * (1 / ‖x - !₂[XX g i 0, XX g i 1, XX g i 2]‖ * (bf g p x * bf g q x)) -/ exact sum_congr rfl fun _ _=>by ring
  --> ⊢ ∑ p ∈ range 104, ∑ q ∈ range 104, ∑ r ∈ range 104, ∑ s ∈ range 104, ((DM g p q + DM g p q) * (DM g r s + DM g r s) - DM g p s * DM g q r - DM g p s * DM g q r) * ∫ (y : Space) (z : Space), (bf g p * bf g q) y * (bf g r * bf g s) z / ‖y - z‖ = ∑ p ∈ range 104, ∑ q ∈ range 104, ∑ r ∈ range 104, ∑ s ∈ range 104, ((DM g p q + DM g p q) * (DM g r s + DM g r s) - DM g p s * DM g q r - DM g p s * DM g q r) * E3 g p q r s
  · refine sum_congr rfl fun p hp => sum_congr rfl fun q hq => sum_congr rfl fun r hr => sum_congr rfl fun s hs => congrArg _ ?_
    --> p : ℕ;  hp : p ∈ range 104;  q : ℕ;  hq : q ∈ range 104;  r : ℕ;  hr : r ∈ range 104;  s : ℕ
    --> hs : s ∈ range 104
    --> ⊢ ∫ (y : Space) (z : Space), (bf g p * bf g q) y * (bf g r * bf g s) z / ‖y - z‖ = E3 g p q r s
    rw [mem_range] at hp hq hr hs
    --> hp : p < 104;  hq : q < 104;  hr : r < 104;  hs : s < 104
    simp only [Pi.mul_apply,bf,e3]
    --> ⊢ ∫ (y : Space) (z : Space), gto (bas g p 0) !₂[bas g p 1, bas g p 2, bas g p 3] 0 y * gto (bas g q 0) !₂[bas g q 1, bas g q 2, bas g q 3] 0 y * (gto (bas g r 0) !₂[bas g r 1, bas g r 2, bas g r 3] 0 z * gto (bas g s 0) !₂[bas g s 1, bas g s 2, bas g s 3] 0 z) / ‖y - z‖ = ER g p q r s
    rw [gto_repulsion (pp p hp q hq) (pp r hr s hs)]
    simp [hermiteSum,hermiteCoulomb_eq,hc0,ER,AA,KK,CC,productCentre,mul_assoc]
end
end

-- Module An
section
section
open QM Numerics Finset
noncomputable def chi (c b d:ℝ) (A x:Space) := √c*Real.exp (-(b*‖x-A‖^2+d*(‖x-A‖^2)^2))
noncomputable def va (z c b d r:ℝ) := (-z/r+pl z b d r r)*th c b d r
variable {z c b d:ℝ} (A:Space)
lemma chi2 (hc:0<c) (x) : chi c b d A x^2=th c b d ‖x-A‖ := by
  unfold chi th; rw [mul_pow,Real.sq_sqrt hc.le,←Real.exp_nat_mul]; congr 2; push_cast; /-> ⊢ 2 * -(b * ‖x - A‖ ^ 2 + d * (‖x - A‖ ^ 2) ^ 2) = -2 * (b * ‖x - A‖ ^ 2 + d * (‖x - A‖ ^ 2) ^ 2) -/ ring
lemma nsm : ContDiff ℝ (⊤:ℕ∞) fun x:Space=>‖x-A‖^2 := (contDiff_id.sub contDiff_const).norm_sq ℝ
lemma chis (hb:0<b) (hd:0<d) : Slow (chi c b d A) := by
  refine .of_bounded (by unfold chi; fun_prop) √c fun x=>?_
  --> x : Space  ⊢ |chi c b d A x| ≤ √c
  unfold chi; rw [abs_of_nonneg (by positivity)]
  --> ⊢ √c * Real.exp (-(b * ‖x - A‖ ^ 2 + d * (‖x - A‖ ^ 2) ^ 2)) ≤ √c
  exact mul_le_of_le_one_right (by positivity) (Real.exp_le_one_iff.2 (neg_nonpos.2 (by positivity)))
lemma ths (hc:0<c) (hb:0<b) (hd:0<d) : Slow fun x=>th c b d ‖x-A‖ := by
  have := chis (c:=c) A hb hd
  --> this : Slow (chi c b d A)
  simp only [←chi2 A hc]; /-> ⊢ Slow fun x => chi c b d A x ^ 2 -/ fun_prop
lemma vaw (hc:0<c) (hb:0<b) (hd:0<d) : Weight fun x=>va z c b d ‖x-A‖ := by
  have : Weight fun x=> -z/‖x-A‖+pl z b d ‖x-A‖ ‖x-A‖ := by unfold pl; /-> ⊢ Weight fun x => -z / ‖x - A‖ + (z ^ 2 / 8 + 3 * b + 10 * d * ‖x - A‖ ^ 2 - 2 * ‖x - A‖ ^ 2 * (b + 2 * d * ‖x - A‖ ^ 2) ^ 2) -/ fun_prop
  exact this.mul_slow (ths A hc hb hd)
lemma loc (hz:0<z) (hc:0<c) (hb:0<b) (hd:0<d) {u:Space→ℝ} (hu:Test u) :
    0  ≤  (∫x,th c b d ‖x-A‖*gradSq u x)/2+(∫x,va z c b d ‖x-A‖*u x^2)+3*z^5/(8*Real.pi)*(∫x,(Real.exp (-z*‖x-A‖)*chi c b d A x)*u x)^2 := by
  have n := nsm A
  --> n : ContDiff ℝ ↑⊤ fun x => ‖x - A‖ ^ 2
  have sm : ContDiff ℝ (⊤:ℕ∞) (chi c b d A) := contDiff_const.mul ((contDiff_const.mul n).add (contDiff_const.mul (n.pow 2))).neg.exp
  have nd := n.differentiable (by simp)
  --> nd : Differentiable ℝ fun x => ‖x - A‖ ^ 2
  have cd := sm.differentiable (by simp)
  --> cd : Differentiable ℝ (chi c b d A)
  have ud := hu.smooth.differentiable (by simp)
  --> ud : Differentiable ℝ u
  have pn (k x) : pd (unit k) (fun x:Space=>‖x-A‖^2) x=2*(x k-A k) := by simp [pd_norm_sq]
  let G (k:Fin 3) (x:Space) := (-2*b+ -4*d*‖x-A‖^2)*(x k-A k)
  have gs (k) : ContDiff ℝ (⊤:ℕ∞) (G k) := (contDiff_const.add (contDiff_const.mul n)).mul (by fun_prop)
  have pc (k x) : pd (unit k) (chi c b d A) x=G k x*chi c b d A x := by
    have i := hasDerivAt_id' (‖x-A‖^2)
    --> i : HasDerivAt (fun x => x) 1 (‖x - A‖ ^ 2)
    refine (pd_comp (f:=fun x:Space=>‖x-A‖^2) (((i.const_mul b).add ((i.pow 2).const_mul d)).neg.exp.const_mul √c) (nd x)).trans ?_
    --> ⊢ √c * (Real.exp ((-((fun y => b * y) + fun y => d * ((fun x => x) ^ 2) y)) (‖x - A‖ ^ 2)) * -(b * 1 + d * (↑2 * (‖x - A‖ ^ 2) ^ (2 - 1) * 1))) * pd (unit k) (fun x => ‖x - A‖ ^ 2) x = G k x * chi c b d A x
    rw [pn]; simp [G,chi]; /-> ⊢ √c * (Real.exp (-(d * (‖x - A‖ ^ 2) ^ 2) + -(b * ‖x - A‖ ^ 2)) * (-(d * (2 * ‖x - A‖ ^ 2)) + -b)) * (2 * (x.ofLp k - A.ofLp k)) = (-(2 * b) + -(4 * d * ‖x - A‖ ^ 2)) * (x.ofLp k - A.ofLp k) * (√c * Real.exp (-(d * (‖x - A‖ ^ 2) ^ 2) + -(b * ‖x - A‖ ^ 2))) -/ ring
  have pg (k x) : pd (unit k) (G k) x= -2*b-4*d*‖x-A‖^2-8*d*(x k-A k)^2 := by
    have i := pd_comp (v:=unit k) (f:=fun x:Space=>‖x-A‖^2) (((hasDerivAt_id' (‖x-A‖^2)).const_mul (-4*d)).const_add (-2*b)) (nd x)
    --> i : pd (unit k) (fun y => -2 * b + -4 * d * ‖y - A‖ ^ 2) x = -4 * d * 1 * pd (unit k) (fun x => ‖x - A‖ ^ 2) x
    have j : pd (unit k) (fun x:Space=>x k-A k) x=1 := by
      rw [pd_sub (by fun_prop) (by fun_prop)]; /-> ⊢ pd (unit k) (fun x => x.ofLp k) x - pd (unit k) (fun x => A.ofLp k) x = 1 -/ simp [pd_coord,pd_const]
    simp only [G]
    --> ⊢ pd (unit k) (fun x => (-2 * b + -4 * d * ‖x - A‖ ^ 2) * (x.ofLp k - A.ofLp k)) x = …
    rw [pd_mul (((nd x).const_mul _).const_add _) (by fun_prop),i,j,pn]; /-> ⊢ -4 * d * 1 * (2 * (x.ofLp k - A.ofLp k)) * (x.ofLp k - A.ofLp k) + (-2 * b + -4 * d * ‖x - A‖ ^ 2) * 1 = … -/ ring
  have c2 := chi2 (b:=b) (d:=d) A hc
  --> c2 : ∀ (x : Space), chi c b d A x ^ 2 = th c b d ‖x - A‖
  have sl := chis (c:=c) A hb hd
  --> sl : Slow (chi c b d A)
  have vw := vaw (z:=z) A hc hb hd
  --> vw : Weight fun x => va z c b d ‖x - A‖
  generalize chi c b d A = χ at *
  --> χ : Space → ℝ;  sm : ContDiff ℝ (↑⊤) χ;  cd : Differentiable ℝ χ
  --> pc : ∀ (k : Fin 3) (x : Space), pd (unit k) χ x = G k x * χ x
  --> c2 : ∀ (x : Space), χ x ^ 2 = th c b d ‖x - A‖;  sl : Slow χ
  --> ⊢ 0 ≤ … + 3 * z ^ 5 / (8 * Real.pi) * (∫ (x : Space), Real.exp (-z * ‖x - A‖) * χ x * u x) ^ 2
  have t : Test fun x=>χ x*u x := ⟨sm.mul hu.smooth,hu.compact.mul_left⟩
  let F (k) (x) := G k x*((χ x*u x)*(χ x*u x))
  have tf (k) : Test (F k) := ⟨(gs k).mul (t.smooth.mul t.smooth),t.compact.mul_left.mul_left⟩
  have e : form₁ (fun x=> -z/‖x-A‖) (fun x=>χ x*u x) (fun x=>χ x*u x) = ∫x,(χ x^2*gradSq u x/2+va z c b d ‖x-A‖*u x^2-z^2/8*(χ x*u x)^2+(∑k,pd (unit k) (F k) x)/2) := by
    unfold form₁; congr 1; ext x
    --> x : Space
    --> ⊢ ∑ k, pd (unit k) (fun x => χ x * u x) x * pd (unit k) (fun x => χ x * u x) x / 2 + (fun x => -z / ‖x - A‖) x * ((fun x => χ x * u x) x * (fun x => χ x * u x) x) = …
    have pf (k) := pd_mul (v:=unit k) (x:=x) (g:=fun x=>(χ x*u x)*(χ x*u x)) ((gs k).differentiable (by simp) x) (by fun_prop)
    --> pf : ∀ (k : Fin 3), pd (unit k) (fun y => G k y * (χ y * u y * (χ y * u y))) x = pd (unit k) (G k) x * (χ x * u x * (χ x * u x)) + G k x * pd (unit k) (fun x => χ x * u x * (χ x * u x)) x
    have td := t.smooth.differentiable (by simp) x
    --> td : DifferentiableAt ℝ (fun x => χ x * u x) x
    simp only [F,pf,pd_mul td td,pd_mul (cd x) (ud x),pc,pg,va,←c2,pl,gradSq]
    simp only [G,EuclideanSpace.real_norm_sq_eq,Fin.sum_univ_three,PiLp.sub_apply]; ring
  have i1 : Integrable fun x=>χ x^2*gradSq u x/2 := by unfold gradSq; /-> ⊢ Integrable (fun x => (χ x ^ 2 * ∑ k, pd (unit k) u x ^ 2) / 2) volume -/ fun_prop
  have i2 : Integrable fun x=>va z c b d ‖x-A‖*u x^2 := (vw.mul_rapid (by fun_prop)).integrable
  have i3 : Integrable fun x=>z^2/8*(χ x*u x)^2 := by fun_prop
  clear_value F
  have i4 (k) : Integrable fun x=>pd (unit k) (F k) x := by have := tf k; /-> this : Test (F k) -/ fun_prop
  have z0 (k) : ∫x,pd (unit k) (F k) x=0 := integral_pd (tf k).trial _
  have h := hydrogen_gap hz A t
  --> h : (-z ^ 2 / 8 * ∫ (x : Space), (χ x * u x) ^ 2) - 3 * z ^ 5 / (8 * Real.pi) * (∫ (x : Space), Real.exp (-z * ‖x - A‖) * (χ x * u x)) ^ 2 ≤ form₁ (fun x => -z / ‖x - A‖) (fun x => χ x * u x) fun x => χ x * u x
  rw [e,integral_add (by exact (i1.add i2).sub i3) ((integrable_finsetSum _ fun k _=>i4 k).div_const 2),integral_sub (by exact i1.add i2) i3,integral_add i1 i2,integral_div,integral_div,integral_finsetSum _ fun k _=>i4 k,integral_const_mul] at h
  --> h : … ≤ (((∫ (a : Space), χ a ^ 2 * gradSq u a) / 2 + ∫ (a : Space), va z c b d ‖a - A‖ * u a ^ 2) - z ^ 2 / 8 * ∫ (a : Space), (χ a * u a) ^ 2) + (∑ i, ∫ (a : Space), pd (unit i) (F i) a) / 2
  simp only [z0,sum_const_zero,c2,mul_assoc] at h ⊢
  --> h : … ≤ (((∫ (a : Space), th c b d ‖a - A‖ * gradSq u a) / 2 + …) - z ^ 2 / 8 * ∫ (x : Space), (χ x * u x) ^ 2) + 0 / 2
  --> ⊢ 0 ≤ … + 3 * z ^ 5 / (8 * Real.pi) * (∫ (x : Space), Real.exp (-z * ‖x - A‖) * (χ x * u x)) ^ 2
  linarith
lemma nbb (hz:0<z) (hc:0<c) (hb:0<b) (hd:0<d) : ∫x,(Real.exp (-z*‖x-A‖)*chi c b d A x)^2  ≤  nb z c b := by
  unfold nb
  --> ⊢ … ≤ c * Real.exp (2 * b * (1.5 / z) ^ 2) * (Real.pi / (z + 2 * b * (1.5 / z)) ^ 3)
  have hr : 0<1.5/z := by positivity
  generalize 1.5/z=r at *
  --> r : ℝ;  hr : 0 < r  ⊢ … ≤ c * Real.exp (2 * b * r ^ 2) * (Real.pi / (z + 2 * b * r) ^ 3)
  have hy : 0<z+2*b*r := by positivity
  set y := z+2*b*r with ey
  --> ⊢ … ≤ c * Real.exp (2 * b * r ^ 2) * (Real.pi / y ^ 3)
  have m : ((0,0,0):ℕ×ℤ×ℕ) ∈ hydrogenShells 1 := by simp [hydrogenShells]
  have h := hydrogenState_orthonormal hy m m
  --> h : ∫ (x : Space), hydrogenState y (0, 0, 0) x * hydrogenState y (0, 0, 0) x = if (0, 0, 0) = (0, 0, 0) then 1 else 0
  simp only [hydrogenState_zero hy,←sq,mul_pow,integral_const_mul,if_true] at h
  --> h : √(y ^ 3 / Real.pi) ^ 2 * ∫ (a : Space), Real.exp (-y * ‖a‖) ^ 2 = 1
  rw [Real.sq_sqrt (by positivity),←integral_sub_right_eq_self _ A] at h
  --> h : y ^ 3 / Real.pi * ∫ (x : Space), Real.exp (-y * ‖x - A‖) ^ 2 ∂volume = 1
  have e : ∫x,Real.exp (-y*‖x-A‖)^2=Real.pi/y^3 := by rw [eq_inv_of_mul_eq_one_right h,inv_div]
  rw [←e,←integral_const_mul]
  --> ⊢ … ≤ ∫ (a : Space), c * Real.exp (2 * b * r ^ 2) * Real.exp (-y * ‖a - A‖) ^ 2
  refine integral_mono_of_nonneg (.of_forall fun _=>sq_nonneg _) (by fun_prop (disch:=assumption)) (.of_forall fun x=>?_)
  --> x : Space  ⊢ (fun x => …) x ≤ (fun a => …) x
  simp only [mul_pow,chi2 A hc,th,←Real.exp_nat_mul]
  --> ⊢ Real.exp (↑2 * (-z * ‖x - A‖)) * (c * Real.exp (-2 * (b * ‖x - A‖ ^ 2 + d * (‖x - A‖ ^ 2) ^ 2))) ≤ c * Real.exp (2 * b * r ^ 2) * Real.exp (↑2 * (-y * ‖x - A‖))
  rw [mul_left_comm _ c,mul_assoc c,←Real.exp_add,←Real.exp_add]
  --> ⊢ c * Real.exp (↑2 * (-z * ‖x - A‖) + -2 * …) ≤ c * Real.exp (2 * b * r ^ 2 + ↑2 * (-y * ‖x - A‖))
  refine mul_le_mul_of_nonneg_left (Real.exp_le_exp.2 ?_) hc.le
  --> ⊢ ↑2 * (-z * ‖x - A‖) + -2 * (b * ‖x - A‖ ^ 2 + d * (‖x - A‖ ^ 2) ^ 2) ≤ 2 * b * r ^ 2 + ↑2 * (-y * ‖x - A‖)
  have : 0 ≤ b*(‖x-A‖-r)^2+d*‖x-A‖^4 := by positivity
  rw [ey]; push_cast; /-> ⊢ 2 * (-z * ‖x - A‖) + … ≤ 2 * b * r ^ 2 + 2 * (-(z + 2 * b * r) * ‖x - A‖) -/ linarith
lemma scm {m r s:ℝ} (hm:0 ≤  m) (hr:0 ≤ r) (h:r ≤ s) : sc m s  ≤  sc m r := by
  unfold sc; rw [←softCoulomb_eq_boys,←softCoulomb_eq_boys]
  refine mul_le_mul_of_nonneg_left (intervalIntegral.integral_mono hm (Continuous.intervalIntegrable (by fun_prop) _ _) (Continuous.intervalIntegrable (by fun_prop) _ _) fun t=>?_) (by positivity)
  simp only [neg_mul]; gcongr
lemma sce (m r) : sc m r=softCoulomb m r := (softCoulomb_eq_boys m r).symm
lemma isqs (n:ℕ) : isq n*isq n ≤ n ∧ n<(isq n+1)*(isq n+1) := by
  induction n using Nat.strong_induction_on with | _ n ih =>
  --> ih : ∀ m < n, isq m * isq m ≤ m ∧ m < (isq m + 1) * (isq m + 1)
  rw [isq]; split_ifs with h
  --> h : n = 0  ⊢ 0 * 0 ≤ n ∧ n < (0 + 1) * (0 + 1)
  · omega
  --> h : ¬n = 0
  --> ⊢ up1 n (2 * isq (n / 4)) * up1 n (2 * isq (n / 4)) ≤ n ∧ n < (up1 n (2 * isq (n / 4)) + 1) * (up1 n (2 * isq (n / 4)) + 1)
  obtain ⟨a,b⟩ := ih (n/4) (by omega)
  --> a : isq (n / 4) * isq (n / 4) ≤ n / 4;  b : n / 4 < (isq (n / 4) + 1) * (isq (n / 4) + 1)
  have : 4*(n/4) ≤ n ∧ n<4*(n/4)+4 := by omega
  unfold up1; split_ifs <;> constructor <;> nlinarith
lemma ivl (g a) (hc:0<par g 0 a) (hb:0<par g 1 a) (hd:0<par g 2 a) (hz:0<ze g a) {l r h:ℝ} (l0:0 ≤ l) (r0:0<r) (lr:l ≤ r) (rh:r ≤ h) (t:TT g a l h ≤ 1) :
    TH g a r ≤ TT g a l h ∧ ZZ a/r+va (ze g a) (par g 0 a) (par g 1 a) (par g 2 a) r ≤ FF g a l h := by
  have t1 : TH g a r ≤ TH g a l := by simp only [TH,th,neg_mul]; /-> ⊢ par g 0 a * Real.exp (-(2 * (par g 1 a * r ^ 2 + par g 2 a * (r ^ 2) ^ 2))) ≤ par g 0 a * Real.exp (-(2 * (par g 1 a * l ^ 2 + par g 2 a * (l ^ 2) ^ 2))) -/ gcongr
  have t2 : TH g a h ≤ TH g a r := by simp only [TH,th,neg_mul]; /-> ⊢ par g 0 a * Real.exp (-(2 * (par g 1 a * h ^ 2 + par g 2 a * (h ^ 2) ^ 2))) ≤ par g 0 a * Real.exp (-(2 * (par g 1 a * r ^ 2 + par g 2 a * (r ^ 2) ^ 2))) -/ gcongr
  have t0 : 0 ≤ TH g a r := by unfold TH th; /-> ⊢ 0 ≤ par g 0 a * Real.exp (-2 * (par g 1 a * r ^ 2 + par g 2 a * (r ^ 2) ^ 2)) -/ positivity
  unfold TT at t ⊢
  --> t : (if 0 < l ∨ ZZ a - TH g a h * ze g a ≤ 0 then TH g a l else 2) ≤ 1
  --> ⊢ (TH g a r ≤ if 0 < l ∨ ZZ a - TH g a h * ze g a ≤ 0 then TH g a l else 2) ∧ …
  split_ifs at t ⊢ with q
  swap; /-> q : ¬(0 < l ∨ ZZ a - TH g a h * ze g a ≤ 0);  t : 2 ≤ 1  ⊢ TH g a r ≤ 2 ∧ ZZ a / r + va (ze g a) (par g 0 a) (par g 1 a) (par g 2 a) r ≤ FF g a l h -/ linarith
  --> q : 0 < l ∨ ZZ a - TH g a h * ze g a ≤ 0;  t : TH g a l ≤ 1
  --> ⊢ TH g a r ≤ TH g a l ∧ ZZ a / r + va (ze g a) (par g 0 a) (par g 1 a) (par g 2 a) r ≤ FF g a l h
  refine ⟨t1,le_trans (b:=(ZZ a-TH g a r*ze g a)/r+TH g a r*pl (ze g a) (par g 1 a) (par g 2 a) r r) (le_of_eq (by unfold va TH; ring)) (add_le_add ?_ ?_)⟩
  --> ⊢ (ZZ a - TH g a r * ze g a) / r ≤ if 0 < l then max ((ZZ a - TH g a h * ze g a) / l) ((ZZ a - TH g a h * ze g a) / h) else (ZZ a - TH g a h * ze g a) / h
  · refine le_trans (b:=(ZZ a-TH g a h*ze g a)/r) (by gcongr) ?_
    --> ⊢ (ZZ a - TH g a h * ze g a) / r ≤ …
    generalize ZZ a-TH g a h*ze g a=n at *
    --> n : ℝ;  q : 0 < l ∨ n ≤ 0  ⊢ n / r ≤ if 0 < l then max (n / l) (n / h) else n / h
    have k (hn:n ≤ 0) : n/r ≤ n/h := by rw [div_le_div_iff₀ r0 (by linarith)]; /-> ⊢ n * h ≤ n * r -/ nlinarith
    split_ifs with w
    --> w : 0 < l  ⊢ n / r ≤ max (n / l) (n / h)
    · rcases le_total n 0 with o|o
      --> o : n ≤ 0
      · exact le_max_of_le_right (k o)
      --> o : 0 ≤ n
      · exact le_max_of_le_left (by gcongr)
    --> w : ¬0 < l  ⊢ n / r ≤ n / h
    · exact k (q.resolve_left w)
  --> ⊢ TH g a r * pl (ze g a) (par g 1 a) (par g 2 a) r r ≤ max (TH g a l * pl (ze g a) (par g 1 a) (par g 2 a) l h) (TH g a h * pl (ze g a) (par g 1 a) (par g 2 a) l h)
  · refine le_trans (b:=TH g a r*pl (ze g a) (par g 1 a) (par g 2 a) l h) (by unfold pl; gcongr) ?_
    --> ⊢ TH g a r * … ≤ max (TH g a l * …) (TH g a h * pl (ze g a) (par g 1 a) (par g 2 a) l h)
    generalize pl _ _ _ l h=p
    --> p : ℝ  ⊢ TH g a r * p ≤ max (TH g a l * p) (TH g a h * p)
    rcases le_total p 0 with o|o
    --> o : p ≤ 0
    · exact le_max_of_le_right (by nlinarith)
    --> o : 0 ≤ p
    · exact le_max_of_le_left (by nlinarith)
end
end

-- Module Lo
section
section
open QM Numerics Finset
noncomputable def RN (g a:ℕ) : Space := !₂[XX g a 0,XX g a 1,XX g a 2]
noncomputable def VA (g a:ℕ) (p:Space) := va (ze g a) (par g 0 a) (par g 1 a) (par g 2 a) ‖p-RN g a‖
def Good (g:ℕ) (p:Space) := ∑a∈range 8,TH g a ‖p-RN g a‖ ≤ 1 ∧ ∃l<32,ee g+se g l+∑a∈range 8,(ZZ a/‖p-RN g a‖+VA g a p) ≤ ∑a∈range 8,PP g a l ‖p-RN g a‖
def Nr (d x:ℕ) (t:ℝ) := 0 ≤ 1000*t+32768 ∧ |1000*t+32768-x| ≤ 2^d
lemma nrs {d x t} (h:Nr (d+1) x t) : Nr d (x-2^d) t ∨ Nr d (x+2^d) t := by
  obtain ⟨o,h⟩ := h
  --> o : 0 ≤ 1000 * t + 32768;  h : |1000 * t + 32768 - ↑x| ≤ 2 ^ (d + 1)
  rw [abs_le,pow_succ] at h
  --> h : -(2 ^ d * 2) ≤ 1000 * t + 32768 - ↑x ∧ 1000 * t + 32768 - ↑x ≤ 2 ^ d * 2
  rcases le_total (1000*t+32768) x with q|q
  --> q : 1000 * t + 32768 ≤ ↑x
  · refine .inl ⟨o,abs_le.2 ?_⟩
    --> ⊢ -2 ^ d ≤ 1000 * t + 32768 - ↑(x - 2 ^ d) ∧ 1000 * t + 32768 - ↑(x - 2 ^ d) ≤ 2 ^ d
    rcases le_total x (2^d) with w|w
    --> w : x ≤ 2 ^ d
    · rw [Nat.sub_eq_zero_of_le w]; rify at w; push_cast; /-> w : ↑x ≤ 2 ^ d  ⊢ -2 ^ d ≤ 1000 * t + 32768 - 0 ∧ 1000 * t + 32768 - 0 ≤ 2 ^ d -/ constructor <;> linarith
    --> w : 2 ^ d ≤ x
    · push_cast [w]; /-> ⊢ -2 ^ d ≤ 1000 * t + 32768 - (↑x - 2 ^ d) ∧ 1000 * t + 32768 - (↑x - 2 ^ d) ≤ 2 ^ d -/ constructor <;> linarith
  --> q : ↑x ≤ 1000 * t + 32768
  · refine .inr ⟨o,abs_le.2 ?_⟩; push_cast; /-> ⊢ -2 ^ d ≤ 1000 * t + 32768 - (↑x + 2 ^ d) ∧ 1000 * t + 32768 - (↑x + 2 ^ d) ≤ 2 ^ d -/ constructor <;> linarith
lemma dse (a b) : (ds a b:ℝ)=((a:ℝ)-b)^2 := by
  rcases le_total a b with h|h <;> simp [ds,Nat.sub_eq_zero_of_le h,Nat.cast_sub h] <;> ring
variable (H:Im.Facts) (g:ℕ) (hg:g<2)
include H hg
lemma ps {a} (h:a∈range 8) : 0<par g 0 a ∧ 0<par g 1 a ∧ 0<par g 2 a ∧ 0<ze g a := by
  obtain ⟨c,b,d,z,-⟩ := H.1 g hg a (mem_range.1 h)
  --> c : 0 < par g 0 a;  b : 1e-2 < par g 1 a;  d : 0 < par g 2 a;  z : 0 < ze g a
  exact ⟨c,by linarith,d,z⟩
lemma pp0 {a} (h:a∈range 8) (l r) : 0 ≤ PP g a l r := by
  refine sum_nonneg fun i _=>?_
  --> i : ℕ;  x✝ : i ∈ range 8
  --> ⊢ 0 ≤ if 0 < chg g a i then chg g a i * sc (1 / √(ww g l + vv g a i)) r else 0
  split_ifs with q
  --> q : 0 < chg g a i  ⊢ 0 ≤ chg g a i * sc (1 / √(ww g l + vv g a i)) r
  · rw [sce]; /-> ⊢ 0 ≤ chg g a i * softCoulomb (1 / √(ww g l + vv g a i)) r -/ exact mul_nonneg q.le (softCoulomb_nonneg (by positivity) _)
  --> q : ¬0 < chg g a i  ⊢ 0 ≤ 0
  · rfl
lemma dst {a d x y z} {p:Space} (ha:a∈range 8) (hx:Nr d x (p 0)) (hy:Nr d y (p 1)) (hz:Nr d z (p 2)) :
    ((rr g a x y z-rad d:ℕ):ℝ)/1000 ≤ ‖p-RN g a‖ ∧ ‖p-RN g a‖ ≤ ((rr g a x y z+1+rad d:ℕ):ℝ)/1000 := by
  let v : Space := !₂[(x:ℝ)-xn g a 0,(y:ℝ)-xn g a 1,(z:ℝ)-xn g a 2]
  have e : ‖v‖^2=(ds x (xn g a 0)+ds y (xn g a 1)+ds z (xn g a 2):ℕ) := by
    simp [EuclideanSpace.real_norm_sq_eq,Fin.sum_univ_three,v,dse]
  have a1 : (rr g a x y z:ℝ) ≤ ‖v‖ := le_of_sq_le_sq (by rw [e,sq]; exact_mod_cast (isqs _).1) (by positivity)
  have a2 : ‖v‖ ≤ (rr g a x y z:ℝ)+1 := le_of_sq_le_sq (by rw [e,sq]; exact_mod_cast (isqs _).2.le) (by positivity)
  have o : (1:ℝ) ≤ 2^d := one_le_pow₀ (by norm_num)
  have k (k) (hk:k<3) {x t} (h:Nr d x t) : (1000*(t-XX g a k)-(x-xn g a k))^2 ≤ (1.001*2^d)^2 := by
    have i := abs_le.1 (H.2.2.2.1 g hg a (mem_range.1 ha) k hk)
    --> i : -1e-3 ≤ 1000 * XX g a k + 32768 - ↑(xn g a k) ∧ 1000 * XX g a k + 32768 - ↑(xn g a k) ≤ 1e-3
    have j := abs_le.1 h.2
    --> j : -2 ^ d ≤ 1000 * t + 32768 - ↑x ∧ 1000 * t + 32768 - ↑x ≤ 2 ^ d
    apply sq_le_sq' <;> linarith
  have b : ‖(1000:ℝ)•(p-RN g a)-v‖ ≤ 7/4*2^d := by
    refine le_of_sq_le_sq ?_ (by positivity)
    --> ⊢ ‖1000 • (p - RN g a) - v‖ ^ 2 ≤ (7 / 4 * 2 ^ d) ^ 2
    rw [EuclideanSpace.real_norm_sq_eq,Fin.sum_univ_three]
    --> ⊢ (1000 • (p - RN g a) - v).ofLp 0 ^ 2 + (1000 • (p - RN g a) - v).ofLp 1 ^ 2 + (1000 • (p - RN g a) - v).ofLp 2 ^ 2 ≤ (7 / 4 * 2 ^ d) ^ 2
    refine (add_le_add (add_le_add (k 0 (by decide) hx) (k 1 (by decide) hy)) (k 2 (by decide) hz)).trans ?_
    --> ⊢ (1.001 * 2 ^ d) ^ 2 + (1.001 * 2 ^ d) ^ 2 + (1.001 * 2 ^ d) ^ 2 ≤ (7 / 4 * 2 ^ d) ^ 2
    linarith [sq_nonneg ((2:ℝ)^d)]
  have r : 7*2^d ≤ 4*rad d := by unfold rad; /-> ⊢ 7 * 2 ^ d ≤ 4 * ((7 * 2 ^ d + 3) / 4) -/ omega
  rify at r
  --> r : 7 * 2 ^ d ≤ 4 * ↑(rad d)
  have t := abs_le.1 ((abs_norm_sub_norm_le _ _).trans b)
  --> t : -(7 / 4 * 2 ^ d) ≤ ‖1000 • (p - RN g a)‖ - ‖v‖ ∧ ‖1000 • (p - RN g a)‖ - ‖v‖ ≤ 7 / 4 * 2 ^ d
  rw [norm_smul,Real.norm_ofNat] at t
  --> t : -(7 / 4 * 2 ^ d) ≤ 1000 * ‖p - RN g a‖ - ‖v‖ ∧ 1000 * ‖p - RN g a‖ - ‖v‖ ≤ 7 / 4 * 2 ^ d
  constructor
  --> ⊢ ↑(rr g a x y z - rad d) / 1000 ≤ ‖p - RN g a‖
  · rcases le_total (rr g a x y z) (rad d) with w|w
    --> w : rr g a x y z ≤ rad d
    · simp [Nat.sub_eq_zero_of_le w]
    --> w : rad d ≤ rr g a x y z
    · rw [Nat.cast_sub w]; /-> ⊢ (↑(rr g a x y z) - ↑(rad d)) / 1000 ≤ ‖p - RN g a‖ -/ linarith
  --> ⊢ ‖p - RN g a‖ ≤ ↑(rr g a x y z + 1 + rad d) / 1000
  · push_cast; /-> ⊢ ‖p - RN g a‖ ≤ (↑(rr g a x y z) + 1 + ↑(rad d)) / 1000 -/ linarith
lemma cel {d x y z l} {p:Space} (n:∀a,p≠RN g a) (hx:Nr d x (p 0)) (hy:Nr d y (p 1)) (hz:Nr d z (p 2)) (h:cell g d x y z l=1) : Good g p := by
  unfold cell at h
  --> h : (if l < 32 ∧ ∑ a ∈ range 8, T2 g a d (rr g a x y z) ≤ 1 ∧ ee g + se g l + ∑ a ∈ range 8, F2 g a d (rr g a x y z) ≤ ∑ a ∈ range 8, P2 g a l (rr g a x y z + 1 + rad d) then 1 else 0) = 1
  split_ifs at h with q
  --> q : l < 32 ∧ ∑ a ∈ range 8, T2 g a d (rr g a x y z) ≤ 1 ∧ ee g + se g l + ∑ a ∈ range 8, F2 g a d (rr g a x y z) ≤ ∑ a ∈ range 8, P2 g a l (rr g a x y z + 1 + rad d)
  --> h : 1 = 1
  obtain ⟨hl,t,f⟩ := q
  --> hl : l < 32;  t : ∑ a ∈ range 8, T2 g a d (rr g a x y z) ≤ 1
  --> f : ee g + se g l + ∑ a ∈ range 8, F2 g a d (rr g a x y z) ≤ ∑ a ∈ range 8, P2 g a l (rr g a x y z + 1 + rad d)
  simp only [T2,T1,F2,F1,ite_self] at t f
  --> t : ∑ a ∈ range 8, TT g a (↑(rr g a x y z - rad d) / 1000) (↑(rr g a x y z + 1 + rad d) / 1000) ≤ 1
  --> f : ee g + se g l + ∑ a ∈ range 8, FF g a (↑(rr g a x y z - rad d) / 1000) (↑(rr g a x y z + 1 + rad d) / 1000) ≤ …
  have D := fun a ha=>dst H g hg (a:=a) ha hx hy hz
  --> D : ∀ a ∈ range 8, ↑(rr g a x y z - rad d) / 1000 ≤ ‖p - RN g a‖ ∧ ‖p - RN g a‖ ≤ ↑(rr g a x y z + 1 + rad d) / 1000
  have I := fun a ha=> let P := ps H g hg (a:=a) ha
    ivl g a P.1 P.2.1 P.2.2.1 P.2.2.2 (by positivity) (norm_sub_pos_iff.2 (n a)) (D a ha).1 (D a ha).2 (by
      --> a : ℕ;  ha : a ∈ range 8;  P : 0 < par g 0 a ∧ 0 < par g 1 a ∧ 0 < par g 2 a ∧ 0 < ze g a
      --> ⊢ TT g a (↑(rr g a x y z - rad d) / 1000) (↑(rr g a x y z + 1 + rad d) / 1000) ≤ 1
      refine le_trans ?_ t
      --> ⊢ … ≤ ∑ a ∈ range 8, TT g a (↑(rr g a x y z - rad d) / 1000) (↑(rr g a x y z + 1 + rad d) / 1000)
      rw [←add_sum_erase _ _ ha]
      --> ⊢ … ≤ … + ∑ x_1 ∈ (range 8).erase a, TT g x_1 (↑(rr g x_1 x y z - rad d) / 1000) (↑(rr g x_1 x y z + 1 + rad d) / 1000)
      refine le_add_of_nonneg_right (sum_nonneg fun b hb=>?_)
      --> b : ℕ;  hb : b ∈ (range 8).erase a
      --> ⊢ 0 ≤ TT g b (↑(rr g b x y z - rad d) / 1000) (↑(rr g b x y z + 1 + rad d) / 1000)
      have := (ps H g hg (mem_of_mem_erase hb)).1
      --> this : 0 < par g 0 b
      unfold TT TH th; /-> ⊢ 0 ≤ if 0 < ↑(rr g b x y z - rad d) / 1000 ∨ ZZ b - par g 0 b * Real.exp (-2 * (par g 1 b * … ^ 2 + par g 2 b * ((↑(rr g b x y z + 1 + rad d) / 1000) ^ 2) ^ 2)) * ze g b ≤ 0 then par g 0 b * Real.exp (-2 * (par g 1 b * (↑(rr g b x y z - rad d) / 1000) ^ 2 + par g 2 b * ((↑(rr g b x y z - rad d) / 1000) ^ 2) ^ 2)) else 2 -/ positivity)
  --> I : ∀ a ∈ range 8, TH g a ‖p - RN g a‖ ≤ TT g a (↑(rr g a x y z - rad d) / 1000) (↑(rr g a x y z + 1 + rad d) / 1000) ∧ ZZ a / ‖p - RN g a‖ + va (ze g a) (par g 0 a) (par g 1 a) (par g 2 a) ‖p - RN g a‖ ≤ FF g a (↑(rr g a x y z - rad d) / 1000) (↑(rr g a x y z + 1 + rad d) / 1000)
  refine ⟨(sum_le_sum fun a ha=>(I a ha).1).trans t,l,hl,(add_le_add le_rfl (sum_le_sum fun a ha=>(I a ha).2)).trans (f.trans (sum_le_sum fun a ha=>?_))⟩
  --> a : ℕ;  ha : a ∈ range 8  ⊢ P2 g a l (rr g a x y z + 1 + rad d) ≤ PP g a l ‖p - RN g a‖
  unfold P2; split_ifs
  --> h✝ : rr g a x y z + 1 + rad d < 1500  ⊢ P1 g a l (rr g a x y z + 1 + rad d) ≤ PP g a l ‖p - RN g a‖
  · simp only [P1,P3,PP]
    --> ⊢ (∑ i ∈ range 8, if 0 < chg g a i then chg g a i * sc (1 / √(ww g l + vv g a i)) (↑(rr g a x y z + 1 + rad d) / 1000) else 0) ≤ ∑ i ∈ range 8, if 0 < chg g a i then chg g a i * sc (1 / √(ww g l + vv g a i)) ‖p - RN g a‖ else 0
    refine sum_le_sum fun i _=>?_
    --> i : ℕ;  x✝ : i ∈ range 8  ⊢ (if 0 < chg g a i then … else 0) ≤ …
    split_ifs with q
    --> q : 0 < chg g a i
    --> ⊢ chg g a i * sc (1 / √(ww g l + vv g a i)) (↑(rr g a x y z + 1 + rad d) / 1000) ≤ chg g a i * sc (1 / √(ww g l + vv g a i)) ‖p - RN g a‖
    · exact mul_le_mul_of_nonneg_left (scm (by positivity) (norm_nonneg _) (D a ha).2) q.le
    --> q : ¬0 < chg g a i  ⊢ 0 ≤ 0
    · rfl
  --> h✝¹ : ¬rr g a x y z + 1 + rad d < 1500;  h✝ : rr g a x y z + 1 + rad d < 18000
  --> ⊢ P3 g a l ((rr g a x y z + 1 + rad d) / 12) ≤ PP g a l ‖p - RN g a‖
  · simp only [P1,P3,PP]
    --> ⊢ (∑ i ∈ range 8, if 0 < chg g a i then chg g a i * sc (1 / √(ww g l + vv g a i)) (↑(12 * ((rr g a x y z + 1 + rad d) / 12) + 12) / 1000) else 0) ≤ ∑ i ∈ range 8, if 0 < chg g a i then chg g a i * sc (1 / √(ww g l + vv g a i)) ‖p - RN g a‖ else 0
    refine sum_le_sum fun i _=>?_
    --> i : ℕ;  x✝ : i ∈ range 8  ⊢ (if 0 < chg g a i then … else 0) ≤ …
    split_ifs with q
    --> q : 0 < chg g a i
    --> ⊢ chg g a i * sc (1 / √(ww g l + vv g a i)) (↑(12 * ((rr g a x y z + 1 + rad d) / 12) + 12) / 1000) ≤ chg g a i * sc (1 / √(ww g l + vv g a i)) ‖p - RN g a‖
    · exact mul_le_mul_of_nonneg_left (scm (by positivity) (norm_nonneg _) ((D a ha).2.trans (div_le_div_of_nonneg_right (Nat.cast_le.2 (by omega)) (by norm_num)))) q.le
    --> q : ¬0 < chg g a i  ⊢ 0 ≤ 0
    · rfl
  --> h✝¹ : ¬rr g a x y z + 1 + rad d < 1500;  h✝ : ¬rr g a x y z + 1 + rad d < 18000
  --> ⊢ 0 ≤ PP g a l ‖p - RN g a‖
  · exact pp0 H g hg ha _ _
lemma tre {p:Space} (n:∀a,p≠RN g a) (d) : ∀{x y z},Nr d x (p 0)→Nr d y (p 1)→Nr d z (p 2)→tree g d x y z=0→Good g p := by
  induction d with
  | zero =>
    --> ⊢ ∀ {x y z : ℕ}, Nr 0 x (p.ofLp 0) → Nr 0 y (p.ofLp 1) → Nr 0 z (p.ofLp 2) → tree g 0 x y z = 0 → Good g p
    intro x y z a b c h
    --> x y z : ℕ;  a : Nr 0 x (p.ofLp 0);  b : Nr 0 y (p.ofLp 1);  c : Nr 0 z (p.ofLp 2)
    --> h : tree g 0 x y z = 0
    rw [tree] at h
    exact cel H g hg n a b c (by simpa using h)
  | succ d ih =>
    --> ih : ∀ {x y z : ℕ}, Nr d x (p.ofLp 0) → Nr d y (p.ofLp 1) → Nr d z (p.ofLp 2) → tree g d x y z = 0 → Good g p
    --> ⊢ ∀ {x y z : ℕ}, Nr (d + 1) x (p.ofLp 0) → Nr (d + 1) y (p.ofLp 1) → Nr (d + 1) z (p.ofLp 2) → tree g (d + 1) x y z = 0 → Good g p
    intro x y z a b c h
    --> x y z : ℕ;  a : Nr (d + 1) x (p.ofLp 0);  b : Nr (d + 1) y (p.ofLp 1);  c : Nr (d + 1) z (p.ofLp 2)
    --> h : tree g (d + 1) x y z = 0
    by_cases q : cell g (d+1) x y z (lev g (ix x) (ix y) (ix z))=1
    --> q : cell g (d + 1) x y z (lev g (ix x) (ix y) (ix z)) = 1
    · exact cel H g hg n a b c q
    --> q : ¬cell g (d + 1) x y z (lev g (ix x) (ix y) (ix z)) = 1
    rw [tree] at h
    simp only [q,Nat.add_one_ne_zero,if_false,dite_false,Nat.add_sub_cancel] at h
    --> h : tree g d (x - 2 ^ d) (y - 2 ^ d) (z - 2 ^ d) + tree g d (x - 2 ^ d) (y - 2 ^ d) (z + 2 ^ d) + tree g d (x - 2 ^ d) (y + 2 ^ d) (z - 2 ^ d) + tree g d (x - 2 ^ d) (y + 2 ^ d) (z + 2 ^ d) + tree g d (x + 2 ^ d) (y - 2 ^ d) (z - 2 ^ d) + tree g d (x + 2 ^ d) (y - 2 ^ d) (z + 2 ^ d) + tree g d (x + 2 ^ d) (y + 2 ^ d) (z - 2 ^ d) + tree g d (x + 2 ^ d) (y + 2 ^ d) (z + 2 ^ d) = 0
    rcases nrs a with a|a <;> rcases nrs b with b|b <;> rcases nrs c with c|c <;> exact ih a b c (by omega)
lemma good {p:Space} (n:∀a,p≠RN g a) : Good g p := by
  by_cases h : ∀k,|p k| ≤ 32
  --> h : ∀ (k : Fin 3), |p.ofLp k| ≤ 32
  · have c (k) : ∃i<16,Nr 11 (2048+4096*i) (p k) := by
      have b := abs_le.1 (h k)
      --> b : -32 ≤ p.ofLp k ∧ p.ofLp k ≤ 32
      have o : 0 ≤ (1000*p k+32768)/4096 := by linarith
      refine ⟨_,(Nat.floor_lt o).2 (by push_cast; linarith),by linarith,abs_le.2 ?_⟩
      --> ⊢ -2 ^ 11 ≤ 1000 * p.ofLp k + 32768 - ↑(2048 + 4096 * ⌊(1000 * p.ofLp k + 32768) / 4096⌋₊) ∧ 1000 * p.ofLp k + 32768 - ↑(2048 + 4096 * ⌊(1000 * p.ofLp k + 32768) / 4096⌋₊) ≤ 2 ^ 11
      have := Nat.floor_le o
      --> this : ↑⌊(1000 * p.ofLp k + 32768) / 4096⌋₊ ≤ (1000 * p.ofLp k + 32768) / 4096
      have := Nat.lt_floor_add_one ((1000*p k+32768)/4096)
      --> this : (1000 * p.ofLp k + 32768) / 4096 < ↑⌊(1000 * p.ofLp k + 32768) / 4096⌋₊ + 1
      push_cast; /-> ⊢ -2 ^ 11 ≤ 1000 * p.ofLp k + 32768 - (2048 + 4096 * ↑⌊(1000 * p.ofLp k + 32768) / 4096⌋₊) ∧ 1000 * p.ofLp k + 32768 - (2048 + 4096 * ↑⌊(1000 * p.ofLp k + 32768) / 4096⌋₊) ≤ 2 ^ 11 -/ constructor <;> linarith
    obtain ⟨i,hi,a⟩ := c 0
    --> i : ℕ;  hi : i < 16;  a : Nr 11 (2048 + 4096 * i) (p.ofLp 0)
    obtain ⟨j,hj,b⟩ := c 1
    --> j : ℕ;  hj : j < 16;  b : Nr 11 (2048 + 4096 * j) (p.ofLp 1)
    obtain ⟨k,hk,c⟩ := c 2
    --> k : ℕ;  hk : k < 16;  c : Nr 11 (2048 + 4096 * k) (p.ofLp 2)
    have t := Nat.cast_nonpos.1 (H.2.2.2.2.2.1 g hg)
    --> t : ∑ n ∈ range 256, ∑ k ∈ range 16, tree g 11 (2048 + 4096 * (n % 16)) (2048 + 4096 * (n / 16)) (2048 + 4096 * k) = 0
    have t := sum_eq_zero_iff.1 (sum_eq_zero_iff.1 t (i+16*j) (mem_range.2 (by omega))) k (mem_range.2 hk)
    --> t : tree g 11 (2048 + 4096 * ((i + 16 * j) % 16)) (2048 + 4096 * ((i + 16 * j) / 16)) (2048 + 4096 * k) = 0
    rw [show (i+16*j)%16=i by omega,show (i+16*j)/16=j by omega] at t
    --> t : tree g 11 (2048 + 4096 * i) (2048 + 4096 * j) (2048 + 4096 * k) = 0
    exact tre H g hg n 11 a b c t
  --> h : ¬∀ (k : Fin 3), |p.ofLp k| ≤ 32
  push Not at h
  --> h : ∃ k, 32 < |p.ofLp k|
  obtain ⟨k,hk⟩ := h
  --> k : Fin 3;  hk : 32 < |p.ofLp k|
  have F (a) (ha:a∈range 8) : TH g a ‖p-RN g a‖ ≤ 1/8 ∧ ZZ a/‖p-RN g a‖+VA g a p ≤ ZZ a/25 := by
    obtain ⟨c,b,d,z⟩ := ps H g hg ha
    --> c : 0 < par g 0 a;  b : 0 < par g 1 a;  d : 0 < par g 2 a;  z : 0 < ze g a
    obtain ⟨-,b1,-,-,f,t,x0,x1,x2⟩ := H.1 g hg a (mem_range.1 ha)
    --> b1 : 1e-2 < par g 1 a;  f : ze g a ^ 2 / 8 + 5 * par g 1 a < 1250 * par g 1 a ^ 2
    --> t : TH g a 25 < 0.1;  x0 : |XX g a 0| < 7;  x1 : |XX g a 1| < 7;  x2 : |XX g a 2| < 7
    have x : |RN g a k|<7 := by fin_cases k; /-> hk : 32 < |p.ofLp ((fun i => i) ⟨0, ⋯⟩)|  ⊢ |(RN g a).ofLp ((fun i => i) ⟨0, ⋯⟩)| < 7 -/ exacts [x0,x1,x2]
    have y : |p k-RN g a k| ≤ ‖p-RN g a‖ := PiLp.norm_apply_le (p-RN g a) k
    have hr : 25 ≤ ‖p-RN g a‖ := by linarith [abs_sub_abs_le_abs_sub (p k) (RN g a k)]
    unfold VA
    --> ⊢ TH g a ‖p - RN g a‖ ≤ 1 / 8 ∧ ZZ a / ‖p - RN g a‖ + va (ze g a) (par g 0 a) (par g 1 a) (par g 2 a) ‖p - RN g a‖ ≤ ZZ a / 25
    generalize ‖p-RN g a‖=r at *
    --> r : ℝ;  y : |p.ofLp k - (RN g a).ofLp k| ≤ r;  hr : 25 ≤ r
    --> ⊢ TH g a r ≤ 1 / 8 ∧ ZZ a / r + va (ze g a) (par g 0 a) (par g 1 a) (par g 2 a) r ≤ ZZ a / 25
    refine ⟨le_trans (b:=TH g a 25) (by simp only [TH,th,neg_mul]; gcongr) (by linarith),?_⟩
    --> ⊢ ZZ a / r + va (ze g a) (par g 0 a) (par g 1 a) (par g 2 a) r ≤ ZZ a / 25
    have zz : 0 ≤ ZZ a := by unfold ZZ; /-> ⊢ 0 ≤ if a = 0 then 5 else if a = 1 then 5 else if a = 2 then 8 else 1 -/ positivity
    refine add_le_of_le_of_nonpos (by gcongr) (mul_nonpos_of_nonpos_of_nonneg ?_ (by unfold th; positivity))
    --> ⊢ -ze g a / r + pl (ze g a) (par g 1 a) (par g 2 a) r r ≤ 0
    have : 0 ≤ ze g a/r := by positivity
    have w : 0 ≤ par g 2 a*r^2 := by positivity
    have : 2*25^2*(par g 1 a+2*par g 2 a*r^2)^2 ≤ 2*r^2*(par g 1 a+2*par g 2 a*r^2)^2 := by gcongr
    rw [neg_div,pl]; /-> ⊢ -(ze g a / r) + (ze g a ^ 2 / 8 + 3 * par g 1 a + 10 * par g 2 a * r ^ 2 - 2 * r ^ 2 * (par g 1 a + 2 * par g 2 a * r ^ 2) ^ 2) ≤ 0 -/ linarith [mul_nonneg w w,mul_le_mul_of_nonneg_left b1.le w]
  refine ⟨(sum_le_sum fun a ha=>(F a ha).1).trans (by simp),31,by decide,?_⟩
  --> ⊢ ee g + se g 31 + ∑ a ∈ range 8, (ZZ a / ‖p - RN g a‖ + VA g a p) ≤ ∑ a ∈ range 8, PP g a 31 ‖p - RN g a‖
  have : ∑a∈range 8,ZZ a/25 ≤ 1 := by norm_num [sum_range_succ,ZZ]
  linarith [sum_le_sum fun a ha=>(F a ha).2,H.2.2.2.2.1 g hg,sum_nonneg fun a ha=>pp0 H g hg (a:=a) ha 31 ‖p-RN g a‖]
lemma ptw (x:Config 22) (h:∀i,Good g (x i)) (n:∀i j,i≠j→x i≠x j) :
    ∑i,∑a∈range 8,VA g a (x i)+(22*ee g-SE g/2+EN g) ≤ (molecule 22 11 (nucleiOf 8 ZZ (XX g))).potential x := by
  choose l hl f using fun i=>(h i).2
  --> l : Fin 22 → ℕ;  hl : ∀ (i : Fin 22), l i < 32
  --> f : ∀ (i : Fin 22), ee g + se g (l i) + ∑ a ∈ range 8, (ZZ a / ‖x i - RN g a‖ + VA g a (x i)) ≤ ∑ a ∈ range 8, PP g a (l i) ‖x i - RN g a‖
  have Q := fun a ha i hi=>H.2.1 g hg a (mem_range.1 ha) i (mem_range.1 hi)
  --> Q : ∀ a ∈ range 8, ∀ i ∈ range 8, 0 ≤ chg g a i ∧ 0 < vv g a i
  have o := (onsager_clouds x (fun i=>H.2.2.1 g hg _ (hl i)) (range 8×ˢrange 8) (fun a=>chg g a.1 a.2) (fun a=>RN g a.1) (v:=fun a=>vv g a.1 a.2) (fun a h=>(Q _ (mem_product.1 h).1 _ (mem_product.1 h).2).2)).trans
    (sum_le_sum fun i _=>sum_le_sum fun j hj=>softCoulomb_le _ (norm_sub_pos_iff.2 (n i j (mem_Iio.1 hj).ne')))
  --> o : ∑ i, (∑ a ∈ range 8 ×ˢ range 8, chg g a.1 a.2 * softCoulomb (1 / √(ww g (l i) + vv g a.1 a.2)) ‖x i - RN g a.1‖ - 1 / √(2 * Real.pi * ww g (l i))) - (∑ a ∈ range 8 ×ˢ range 8, ∑ b ∈ range 8 ×ˢ range 8, chg g a.1 a.2 * softCoulomb (1 / √(vv g a.1 a.2 + vv g b.1 b.2)) ‖RN g a.1 - RN g b.1‖ * chg g b.1 b.2) / 2 ≤ ∑ i, ∑ i_1 < i, 1 / ‖x i - x i_1‖
  have e (l) (p:Space) : ∑a∈range 8,PP g a l ‖p-RN g a‖=∑a∈range 8,∑i∈range 8,chg g a i*softCoulomb (1/√(ww g l+vv g a i)) ‖p-RN g a‖ := by
    refine sum_congr rfl fun a ha=>sum_congr rfl fun i hi=>?_
    --> a : ℕ;  ha : a ∈ range 8;  i : ℕ;  hi : i ∈ range 8
    --> ⊢ (if 0 < chg g a i then chg g a i * sc (1 / √(ww g l + vv g a i)) ‖p - RN g a‖ else 0) = …
    rcases (Q a ha i hi).1.eq_or_lt with q|q
    --> q : 0 = chg g a i
    · simp [←q]
    --> q : 0 < chg g a i
    · rw [if_pos q,sce]
  have d (a b) : √(∑k∈range 3,(XX g a k-XX g b k)^2)=‖RN g a-RN g b‖ := by
    simp [EuclideanSpace.norm_eq,RN,Fin.sum_univ_three,sum_range_succ]
  have s := sum_le_sum (s:=univ) fun i _=>f i
  --> s : ∑ i, (ee g + se g (l i) + ∑ a ∈ range 8, (ZZ a / ‖x i - RN g a‖ + VA g a (x i))) ≤ ∑ i, ∑ a ∈ range 8, PP g a (l i) ‖x i - RN g a‖
  have en : nuclearRepulsion (nucleiOf 8 ZZ (XX g))=EN g := nuclearRepulsion_nucleiOf
  simp only [e] at s
  --> s : … ≤ ∑ x_1, ∑ a ∈ range 8, ∑ i ∈ range 8, chg g a i * softCoulomb (1 / √(ww g (l x_1) + vv g a i)) ‖x x_1 - RN g a‖
  simp only [molecule,coulomb,en,sum_nucleiOf,SE,d,sce,se,sum_product,sum_add_distrib,sum_sub_distrib,RN,sum_const,card_univ,Fintype.card_fin,nsmul_eq_mul,Nat.cast_ofNat] at o s ⊢
  --> s : 22 * ee g + ∑ x, 1 / √(2 * Real.pi * ww g (l x)) + (∑ x_1, ∑ x_2 ∈ range 8, ZZ x_2 / ‖x x_1 - !₂[XX g x_2 0, XX g x_2 1, XX g x_2 2]‖ + ∑ x_1, ∑ x_2 ∈ range 8, VA g x_2 (x x_1)) ≤ ∑ x_1, ∑ a ∈ range 8, ∑ i ∈ range 8, chg g a i * softCoulomb (1 / √(ww g (l x_1) + vv g a i)) ‖x x_1 - !₂[XX g a 0, XX g a 1, XX g a 2]‖
  --> ⊢ ∑ i, ∑ a ∈ range 8, VA g a (x i) + (22 * ee g - (∑ x ∈ range 8, ∑ x_1 ∈ range 8, ∑ x_2 ∈ range 8, ∑ x_3 ∈ range 8, chg g x x_1 * softCoulomb (1 / √(vv g x x_1 + vv g x_2 x_3)) ‖!₂[XX g x 0, XX g x 1, XX g x 2] - !₂[XX g x_2 0, XX g x_2 1, XX g x_2 2]‖ * chg g x_2 x_3) / 2 + EN g) ≤ ∑ x_1, ∑ j < x_1, 1 / ‖x x_1 - x j‖ - ∑ x_1, ∑ x_2 ∈ range 8, ZZ x_2 / ‖x x_1 - !₂[XX g x_2 0, XX g x_2 1, XX g x_2 2]‖ + EN g
  linarith
lemma lowerB : LB g ≤ (molecule 22 11 (nucleiOf 8 ZZ (XX g))).groundEnergy := by
  have ag : ∀ᵐp,Good g p := (ae_all_iff.2 fun a=>volume.ae_ne (RN g a)).mono fun p=>good H g hg
  have P := fun a ha=>ps H g hg (a:=a) ha
  --> P : ∀ a ∈ range 8, 0 < par g 0 a ∧ 0 < par g 1 a ∧ 0 < par g 2 a ∧ 0 < ze g a
  choose c b d z using P
  --> c : ∀ a ∈ range 8, 0 < par g 0 a;  b : ∀ a ∈ range 8, 0 < par g 1 a;  d : ∀ a ∈ range 8, 0 < par g 2 a
  --> z : ∀ a ∈ range 8, 0 < ze g a
  have w (a) (h:a∈range 8) : Weight (VA g a) := vaw _ (c a h) (b a h) (d a h)
  let v (p) := ∑a∈range 8,VA g a p
  have W : Weight v := by apply Weight.sum; /-> ⊢ ∀ i ∈ range 8, Weight (VA g i) -/ exact w
  let f (a) (x:Space) := Real.exp (-ze g a*‖x-RN g a‖)*chi (par g 0 a) (par g 1 a) (par g 2 a) (RN g a) x
  have hf (a) (h:a∈range 8) : Rapid (f a) := by
    have := chis (c:=par g 0 a) (RN g a) (b a h) (d a h)
    --> this : Slow (chi (par g 0 a) (par g 1 a) (par g 2 a) (RN g a))
    have := z a h
    --> this : 0 < ze g a
    simp only [f]; /-> ⊢ Rapid fun x => Real.exp (-ze g a * ‖x - RN g a‖) * chi (par g 0 a) (par g 1 a) (par g 2 a) (RN g a) x -/ fun_prop (disch:=assumption)
  have hw (a) (h:a∈range 8) : 0 ≤ 3*ze g a^5/(8*Real.pi) := by have := z a h; /-> this : 0 < ze g a -/ positivity
  have one (u) (hu:Test u) : 0*∫y,u y^2 ≤ form₁ v u u+∑a∈range 8,3*ze g a^5/(8*Real.pi)*(∫y,f a y*u y)^2 := by
    have s := sum_nonneg fun a h=>loc (RN g a) (z a h) (c a h) (b a h) (d a h) hu
    --> s : 0 ≤ ∑ i ∈ range 8, (((∫ (x : Space), th (par g 0 i) (par g 1 i) (par g 2 i) ‖x - RN g i‖ * gradSq u x) / 2 + ∫ (x : Space), va (ze g i) (par g 0 i) (par g 1 i) (par g 2 i) ‖x - RN g i‖ * u x ^ 2) + 3 * ze g i ^ 5 / (8 * Real.pi) * (∫ (x : Space), Real.exp (-ze g i * ‖x - RN g i‖) * chi (par g 0 i) (par g 1 i) (par g 2 i) (RN g i) x * u x) ^ 2)
    have r : Rapid (gradSq u) := by unfold gradSq; /-> ⊢ Rapid fun x => ∑ k, pd (unit k) u x ^ 2 -/ fun_prop
    have i := fun a h=>(r.slow_mul (ths (RN g a) (c a h) (b a h) (d a h))).integrable
    --> i : ∀ a ∈ range 8, Integrable (fun x => th (par g 0 a) (par g 1 a) (par g 2 a) ‖x - RN g a‖ * gradSq u x) volume
    rw [sum_add_distrib,sum_add_distrib,←sum_div,←integral_finsetSum _ i] at s
    --> s : 0 ≤ ((∫ (a : Space), ∑ i ∈ range 8, th (par g 0 i) (par g 1 i) (par g 2 i) ‖a - RN g i‖ * gradSq u a) / 2 + ∑ x ∈ range 8, ∫ (x_1 : Space), va (ze g x) (par g 0 x) (par g 1 x) (par g 2 x) ‖x_1 - RN g x‖ * u x_1 ^ 2) + ∑ x ∈ range 8, 3 * ze g x ^ 5 / (8 * Real.pi) * (∫ (x_1 : Space), Real.exp (-ze g x * ‖x_1 - RN g x‖) * chi (par g 0 x) (par g 1 x) (par g 2 x) (RN g x) x_1 * u x_1) ^ 2
    rw [zero_mul,form₁_self W hu.trial]
    --> ⊢ 0 ≤ ((∫ (x : Space), gradSq u x) / 2 + ∫ (x : Space), v x * u x ^ 2) + …
    refine s.trans (add_le_add (add_le_add (div_le_div_of_nonneg_right (integral_mono_ae (integrable_finsetSum _ i) r.integrable (ag.mono fun p h=>?_)) (by norm_num)) ?_) le_rfl)
    --> p : Space;  h : Good g p
    --> ⊢ (fun a => ∑ i ∈ range 8, th (par g 0 i) (par g 1 i) (par g 2 i) ‖a - RN g i‖ * gradSq u a) p ≤ gradSq u p
    · simp only [←sum_mul]; /-> ⊢ (∑ i ∈ range 8, th (par g 0 i) (par g 1 i) (par g 2 i) ‖p - RN g i‖) * gradSq u p ≤ gradSq u p -/ exact mul_le_of_le_one_left (by unfold gradSq; positivity) h.1
    --> ⊢ ∑ x ∈ range 8, ∫ (x_1 : Space), va (ze g x) (par g 0 x) (par g 1 x) (par g 2 x) ‖x_1 - RN g x‖ * u x_1 ^ 2 ≤ ∫ (x : Space), v x * u x ^ 2
    · simp only [v,sum_mul]
      --> ⊢ … ≤ ∫ (x : Space), ∑ i ∈ range 8, VA g i x * u x ^ 2
      exact (integral_finsetSum _ fun a h=>((w a h).mul_rapid (g:=fun x=>u x^2) (by fun_prop)).integrable).ge
  have R := regular_molecule 22 11 (nucleiOf 8 ZZ (XX g))
  --> R : Regular (molecule 22 11 (nucleiOf 8 ZZ (XX g)))
  refine R.le_groundEnergy_iff_states.2 fun ψ ⟨s,k,p,n⟩=>?_
  --> ψ : (Fin 22 → Space) → ℝ;  x✝ : (molecule 22 11 (nucleiOf 8 ZZ (XX g))).IsState ψ
  --> s : ContDiff ℝ (↑⊤) ψ;  k : HasCompactSupport ψ
  --> p : (molecule 22 11 (nucleiOf 8 ZZ (XX g))).Allowed ψ;  n : ∫ (x : Fin 22 → Space), ψ x ^ 2 = 1
  --> ⊢ LB g ≤ (molecule 22 11 (nucleiOf 8 ZZ (XX g))).energy ψ
  have t : Test ψ := ⟨s,k⟩
  have F := fun s=>filling_squares (up:=11) s (by decide) p t W hf hw one
  --> F : ∀ (s : ℕ), (↑(spinCount 22 11 s) * 0 - ∑ a ∈ range 8, 3 * ze g a ^ 5 / (8 * Real.pi) * ∫ (y : Space), f a y ^ 2) * ∫ (x : Config 22), ψ x ^ 2 ≤ ∑ i with spin 11 i = s, ((∫ (x : Config 22), gradSqOf i ψ x) / 2 + ∫ (x : Config 22), v (x i) * ψ x ^ 2)
  have A := add_spins (F 0) (F 1)
  --> A : ((↑(spinCount 22 11 0) * 0 - ∑ a ∈ range 8, 3 * ze g a ^ 5 / (8 * Real.pi) * ∫ (y : Space), f a y ^ 2) * ∫ (x : Config 22), ψ x ^ 2) + (↑(spinCount 22 11 1) * 0 - ∑ a ∈ range 8, 3 * ze g a ^ 5 / (8 * Real.pi) * ∫ (y : Space), f a y ^ 2) * ∫ (x : Config 22), ψ x ^ 2 ≤ ∑ i, ((∫ (x : Config 22), gradSqOf i ψ x) / 2 + ∫ (x : Config 22), v (x i) * ψ x ^ 2)
  have T : ∑a∈range 8,3*ze g a^5/(8*Real.pi)*∫y,f a y^2 ≤ TR g := sum_le_sum fun a h=>mul_le_mul_of_nonneg_left (nbb _ (z a h) (c a h) (b a h) (d a h)) (hw a h)
  have i (j:Fin 22) (_:j∈univ) : Integrable fun x:Config 22=>v (x j)*ψ x^2 := by clear_value v; fun_prop
  have j : Integrable fun x=>(22*ee g-SE g/2+EN g)*ψ x^2 := by fun_prop
  have M := integral_mono_ae ((integrable_finsetSum _ i).add j) (R.weight.mul_rapid (g:=fun x=>ψ x^2) (by fun_prop)).integrable (by
    --> ⊢ ((fun a => ∑ i, v (a i) * ψ a ^ 2) + fun x => (22 * ee g - SE g / 2 + EN g) * ψ x ^ 2) ≤ᵐ[volume] fun x => ….potential x * ψ x ^ 2
    filter_upwards [ae_all_iff.2 (ae_particle (N:=22) ag),ae_distinct] with x h n
    --> x : Config 22;  h : ∀ (i : Fin 22), Good g (x i);  n : ∀ (i j : Fin 22), i ≠ j → x i ≠ x j
    --> ⊢ ((fun a => ∑ i, v (a i) * ψ a ^ 2) + fun x => (22 * ee g - SE g / 2 + EN g) * ψ x ^ 2) x ≤ (molecule 22 11 (nucleiOf 8 ZZ (XX g))).potential x * ψ x ^ 2
    simp only [Pi.add_apply,←sum_mul,←add_mul]
    --> ⊢ (∑ i, v (x i) + (22 * ee g - SE g / 2 + EN g)) * ψ x ^ 2 ≤ …
    exact mul_le_mul_of_nonneg_right (ptw H g hg x h n) (sq_nonneg _))
  --> M : ∫ (x : Config 22), ((fun a => ∑ i, v (a i) * ψ a ^ 2) + fun x => (22 * ee g - SE g / 2 + EN g) * ψ x ^ 2) x ≤ ∫ (x : Config 22), (molecule 22 11 (nucleiOf 8 ZZ (XX g))).potential x * ψ x ^ 2
  rw [integral_add' (integrable_finsetSum _ i) j,integral_finsetSum _ i,integral_const_mul,n] at M
  --> M : (∑ i, ∫ (a : Config 22), v (a i) * ψ a ^ 2) + (22 * ee g - SE g / 2 + EN g) * 1 ≤ …
  rw [energy_eq R.weight t.trial]
  --> ⊢ LB g ≤ ∑ i, (∫ (x : Config 22), gradSqOf i ψ x) / (2 * ….mass i) + ∫ (x : Fin 22 → Space), (molecule 22 11 (nucleiOf 8 ZZ (XX g))).potential x * ψ x ^ 2
  have m (i) : (molecule 22 11 (nucleiOf 8 ZZ (XX g))).mass i=1 := rfl
  simp only [m,n,mul_one,mul_zero,sum_add_distrib] at A ⊢
  --> A : (0 - …) + (0 - …) ≤ ∑ x, (∫ (x_1 : Config 22), gradSqOf x ψ x_1) / 2 + ∑ x, ∫ (x_1 : Config 22), v (x_1 x) * ψ x_1 ^ 2
  --> ⊢ LB g ≤ ∑ x, (∫ (x_1 : Config 22), gradSqOf x ψ x_1) / 2 + …
  linarith [H.2.2.2.2.2.2.1 g hg]
end
end

-- Module Main
theorem Facts.Im (h : _root_.Facts) : Im.Facts :=
  ⟨h.1, h.2.1, h.2.2.1, h.2.2.2.1, h.2.2.2.2.1, h.2.2.2.2.2.1, h.2.2.2.2.2.2.1, h.2.2.2.2.2.2.2.1, h.2.2.2.2.2.2.2.2.1, h.2.2.2.2.2.2.2.2.2.1, trivial⟩
section
theorem main : Facts → Claim (-48.419) ∧ ¬Claim (60.129) := by
  intro h
  --> h : Facts
  have a : (-175.244:ℝ) ≤ (molecule 22 11 geometryA).groundEnergy := lowerB h.Im 0 (by decide)
  have b : (-186.266:ℝ) ≤ (molecule 22 11 geometryB).groundEnergy := lowerB h.Im 1 (by decide)
  have c : (molecule 22 11 geometryA).groundEnergy < -126.137 := upperB h.Im 0 (by decide)
  have d : (molecule 22 11 geometryB).groundEnergy < -126.825 := upperB h.Im 1 (by decide)
  unfold Claim quantity
  --> ⊢ -48.419 ≤ (molecule 22 11 geometryA).groundEnergy - (molecule 22 11 geometryB).groundEnergy ∧ ¬60.129 ≤ (molecule 22 11 geometryA).groundEnergy - (molecule 22 11 geometryB).groundEnergy
  constructor <;> linarith
end
```
